# H₆²⁺: spin 2 and given symmetry: bounds proved in Lean

## Problem

I want rigorous lower and upper bounds on the lowest energy, in hartree, of H₆²⁺ as a prism of 6 nuclei with neighbours about 2.2 bohr apart, among states with total spin 2 and a wave function that is odd under (x, y, z) → (-x, -z, -y). The Hamiltonian is the nonrelativistic Coulomb one, with fixed point nuclei, and the energy includes their repulsion. The Lean file below gives their positions in bohr.

## Result

The exact value is between -1.350920 and -1.339575. The bounds differ by 0.84% of the size of the lower one.

## The claim in Lean 4

```lean
import Mathlib

open MeasureTheory

abbrev Space := EuclideanSpace ℝ (Fin 3)

/-- `N` quantum particles: their masses, their potential energy, and a condition on their wave function. -/
structure Particles (N : ℕ) where
  mass : Fin N → ℝ
  potential : (Fin N → Space) → ℝ
  Allowed : ((Fin N → Space) → ℝ) → Prop

def Particles.IsState {N : ℕ} (S : Particles N) (ψ : (Fin N → Space) → ℝ) : Prop :=
  ContDiff ℝ (⊤ : ℕ∞) ψ ∧ HasCompactSupport ψ ∧ S.Allowed ψ ∧ ∫ x, ψ x ^ 2 = 1

noncomputable def kinetic {N : ℕ} (mass : Fin N → ℝ) (ψ : (Fin N → Space) → ℝ)
    (x : Fin N → Space) : ℝ :=
  ∑ i, ∑ k, fderiv ℝ ψ x (Pi.single i (EuclideanSpace.single k 1)) ^ 2 / (2 * mass i)

noncomputable def Particles.energy {N : ℕ} (S : Particles N) (ψ : (Fin N → Space) → ℝ) : ℝ :=
  ∫ x, (kinetic S.mass ψ x + S.potential x * ψ x ^ 2)

noncomputable def Particles.groundEnergy {N : ℕ} (S : Particles N) : ℝ :=
  sInf (S.energy '' {ψ | S.IsState ψ})

/-- The Pauli principle for electrons, of which the first `up` have spin up and the rest spin down. -/
def Pauli {N : ℕ} (up : ℕ) (ψ : (Fin N → Space) → ℝ) : Prop :=
  ∀ i j : Fin N, i ≠ j → (i.val < up ↔ j.val < up) → ∀ x, ψ (x ∘ Equiv.swap i j) = -ψ x

/-- The Coulomb energy of electrons at `x`, among nuclei given as (charge, position). -/
noncomputable def coulomb {N : ℕ} (nuclei : List (ℝ × Space)) (x : Fin N → Space) : ℝ :=
  ∑ i, ((∑ j ∈ Finset.Iio i, 1 / ‖x i - x j‖) - (nuclei.map fun n => n.1 / ‖x i - n.2‖).sum)

/-- The Coulomb repulsion of the nuclei, with each pair counted once. -/
noncomputable def nuclearRepulsion : List (ℝ × Space) → ℝ
  | [] => 0
  | n :: rest => (rest.map fun m => n.1 * m.1 / ‖n.2 - m.2‖).sum + nuclearRepulsion rest

/-- `N` electrons, `up` of them with spin up, among fixed nuclei. -/
noncomputable def molecule (N up : ℕ) (nuclei : List (ℝ × Space)) : Particles N where
  mass _ := 1
  potential x := coulomb nuclei x + nuclearRepulsion nuclei
  Allowed := Pauli up

/-- The same particles, with a further condition on their wave function. -/
def Particles.restrict {N : ℕ} (S : Particles N) (P : ((Fin N → Space) → ℝ) → Prop) : Particles N :=
  { S with Allowed := fun ψ => S.Allowed ψ ∧ P ψ }

/-- The same particles, with `V` added to their potential energy. -/
def Particles.perturb {N : ℕ} (S : Particles N) (V : (Fin N → Space) → ℝ) : Particles N :=
  { S with potential := fun x => S.potential x + V x }

/-- The energy levels, by the min-max principle. They are counted from 0, with multiplicity. -/
noncomputable def Particles.level {N : ℕ} (S : Particles N) (k : ℕ) : ℝ :=
  sInf {E | ∃ ψ : Fin (k + 1) → (Fin N → Space) → ℝ, ∀ c : Fin (k + 1) → ℝ, ∑ a, c a ^ 2 = 1 →
    S.IsState (∑ a, c a • ψ a) ∧ S.energy (∑ a, c a • ψ a) ≤ E}

noncomputable def mean {N : ℕ} (f ψ : (Fin N → Space) → ℝ) : ℝ :=
  ∫ x, f x * ψ x ^ 2

/-- The value of `A` in the ground state, or its least value if there are several: the lower limit of
`A ψ` as the energy of `ψ` tends to the lowest. -/
noncomputable def Particles.groundValue {N : ℕ} (S : Particles N) (A : ((Fin N → Space) → ℝ) → ℝ) : ℝ :=
  sSup {a | ∃ ε > 0, ∀ ψ, S.IsState ψ → S.energy ψ ≤ S.groundEnergy + ε → a ≤ A ψ}

/-- Applying `g` to all the positions at once multiplies `ψ` by `s`. -/
def HasSign {N : ℕ} (g : Space → Space) (s : ℝ) (ψ : (Fin N → Space) → ℝ) : Prop :=
  ∀ x, ψ (g ∘ x) = s * ψ x

noncomputable def nuclei : List (ℝ × Space) :=
  [(1, !₂[-0.635, 0.263, -1.533]), (1, !₂[-1.533, -0.635, 0.263]), (1, !₂[0.263, -1.533, -0.635]),
   (1, !₂[0.635, 1.533, -0.263]), (1, !₂[-0.263, 0.635, 1.533]), (1, !₂[1.533, -0.263, 0.635])]

noncomputable def states : Particles 4 :=
  (molecule 4 4 nuclei).restrict fun ψ =>
    HasSign (fun r => !₂[-r 0, -r 2, -r 1]) (-1) ψ

noncomputable def quantity : ℝ :=
  states.groundEnergy

def Claim (bound : ℝ) : Prop :=
  bound ≤ quantity
```

## Numerical facts

These assertions were checked in ball arithmetic. The proof assumes them, as the proposition `Facts` about exact real numbers, with their definitions in the namespace `Numerics`. A body of `...` stands for an array in the certificate.

```python
bits = 120
# Bases: 0 Lehmann vectors, 1 lower-bound orbitals, 2 upper-bound orbitals.
def nP(b:Nat)->Nat: ...
def nO(b:Nat)->Nat: ...
def nR(b:Nat)->Nat: ...
def al(b:Nat,i:Nat)->Real: ...
def ce(b:Nat,i:Nat,k:Nat)->Real: ...
def pm(b:Nat,g:Nat,i:Nat)->Nat: ...
def Co(b:Nat,a:Nat,i:Nat)->Real: ...
def lb(b:Nat,a:Nat)->Nat: ...
def rI(b:Nat,r:Nat)->Nat: ...
def rJ(b:Nat,r:Nat)->Nat: ...
def rM(b:Nat,r:Nat)->Nat: ...
@table(4,4)
def sg(l:Nat,g:Nat)->Real:
    return 1 if (l%2*(g%2)+l//2*(g//2))%2==0 else -1
def xr(l:Nat,g:Nat)->Nat:
    return (l+g)%2+2*((l//2+g//2)%2)
assert all(0<al(b,i) and pm(b,g,i)<nP(b) and pm(b,g,pm(b,g,i))==i and al(b,pm(b,g,i))==al(b,i) and all(ce(b,pm(b,g,i),k)==sg(k,g)*ce(b,i,k) for k in range(3)) for b in range(3) for g in range(4) for i in range(nP(b)))
assert all(lb(b,a)<4 and all(Co(b,a,pm(b,g,i))==sg(lb(b,a),g)*Co(b,a,i) for g in range(4) for i in range(nP(b))) for b in range(3) for a in range(nO(b)))
def rX(b:Nat,i:Nat,j:Nat)->Nat: ...
assert all(rI(b,r)<nP(b) and rJ(b,r)<nP(b) for b in range(3) for r in range(nR(b)))
@table(3,nP(0),nP(0))
def cov(b:Nat,i:Nat,j:Nat)->Nat:
    return sum((rM(b,rX(b,pm(b,g,i),pm(b,g,j))) if pm(b,g,rI(b,rX(b,pm(b,g,i),pm(b,g,j))))==i and pm(b,g,rJ(b,rX(b,pm(b,g,i),pm(b,g,j))))==j else 0) if rX(b,pm(b,g,i),pm(b,g,j))<nR(b) else 0 for g in range(4))
assert all(rX(b,rI(b,r),rJ(b,r))==r for b in range(3) for r in range(nR(b))) and all(cov(b,i,j)+cov(b,j,i)==8 for b in range(3) for i in range(nP(b)) for j in range(nP(b)))
@table(6,3)
def nu(n:Nat,k:Nat)->Real:
    return (0.898 if n%3==0 else -0.449)*sqrt(2) if k==0 else ((0 if n%3==0 else (0.449 if n%3==1 else -0.449))*(sqrt(2)*sqrt(3)) if k==1 else (0.635 if n<3 else -0.635)*sqrt(3))
rp=sqrt(pi)/2
def F0(x:Real)->Real:
    return boys(0,x) if x<0.0000123 else rp*erf(sqrt(x))/sqrt(x)
def dd(b:Nat,i:Nat,c:Nat,j:Nat)->Real:
    return sum((ce(b,i,k)-ce(c,j,k))**2 for k in range(3))
def PK(b:Nat,i:Nat,c:Nat,j:Nat)->Real:
    return exp(-(al(b,i)*al(c,j)/(al(b,i)+al(c,j)))*dd(b,i,c,j))
def PC(b:Nat,i:Nat,c:Nat,j:Nat,k:Nat)->Real:
    return (al(b,i)*ce(b,i,k)+al(c,j)*ce(c,j,k))/(al(b,i)+al(c,j))
def MO(b:Nat,i:Nat,c:Nat,j:Nat,s:Real,t:Real,u:Real,v:Real)->Real:
    p=al(b,i)+al(c,j)
    return PK(b,i,c,j)*(sqrt(pi/p)**3*((s+t*(sum((PC(b,i,c,j,k)-ce(b,i,k))**2 for k in range(3))+3/(2*p)))*(u+v*(sum((PC(b,i,c,j,k)-ce(c,j,k))**2 for k in range(3))+3/(2*p)))+t*v*(2*sum((PC(b,i,c,j,k)-ce(b,i,k))*(PC(b,i,c,j,k)-ce(c,j,k)) for k in range(3))/p+3/(2*p**2))))
def CM(p:Real,k:Real,a:Real,b:Real,u:Real,v:Real,w:Real)->Real:
    return 2*pi/p*((a+b*(v+3/(2*p)))*(k*boys(0,p*u*k**2))-b*(3/(2*p)+2*w)*(k**3*boys(1,p*u*k**2))+b*u*(k**5*boys(2,p*u*k**2)))
def MV(b:Nat,i:Nat,c:Nat,j:Nat,q:Real,u:Real,v:Real)->Real:
    return PK(b,i,c,j)*sum(CM(al(b,i)+al(c,j),q,u,v,sum((PC(b,i,c,j,k)-nu(n,k))**2 for k in range(3)),sum((PC(b,i,c,j,k)-ce(c,j,k))**2 for k in range(3)),sum((PC(b,i,c,j,k)-nu(n,k))*(PC(b,i,c,j,k)-ce(c,j,k)) for k in range(3))) for n in range(6))
def VS(s:Real)->Real:
    return 2/sqrt(pi)*(20000000*F0(s*real(20000000)**2))
# Local field
def th()->Real: ...
def cap()->Real: ...
def cw()->Real: ...
def nF()->Nat: ...
def fa(i:Nat)->Real: ...
def fb(i:Nat)->Real: ...
def nS()->Nat: ...
def fs(i:Nat)->Real: ...
def fg(s:Real)->Real:
    return sum(fb(i)*max(1-fa(i)*s,0)**2 for i in range(nF()))
def fh(s:Real)->Real:
    return sum(2*fb(i)*fa(i)*max(1-fa(i)*s,0) for i in range(nF()))
def fw(s:Real)->Real:
    return min(cap(),1/sqrt(max(s,0.0001))+cw()/(1+s**3))
assert 0<th() and th()<0.9 and 1<=cap() and 0<=cw() and fs(0)==0 and 1.2<=fs(nS()) and all(0.839<=fa(i) and 0<=fb(i) for i in range(nF()))
assert all(0<=fs(i) and VS(fs(i))-3*fg(fs(i+1))+2*fs(i+1)*fh(fs(i))+2/th()*fs(i+1)*fg(fs(i))**2<=fw(fs(i+1)) for i in range(nS()))
# Neumann box [-10,10]^3
def nC(k:Nat)->Nat: ...
def gr(k:Nat,i:Nat)->Real: ...
def R2()->Nat: ...
def nM(l:Nat)->Nat: ...
def md(l:Nat,p:Nat,k:Nat)->Nat: ...
def mi(a:Nat,b:Nat,c:Nat)->Nat: ...
def Z(t:Nat,p:Nat)->Real: ...
def zo(l:Nat)->Nat: ...
def zn(l:Nat)->Nat: ...
un=(0.499997-th()/2)*(pi/20)**2
@table(3,nC(0),6)
def ds(k:Nat,i:Nat,n:Nat)->Real:
    return max(0,max(gr(k,i)-nu(n,k),nu(n,k)-gr(k,i+1)))**2
@table(nC(0),nC(1),nC(2))
def Wc(i:Nat,j:Nat,k:Nat)->Real:
    return sum(fw(ds(0,i,n)+ds(1,j,n)+ds(2,k,n)) for n in range(6))
@table(nC(0),nC(1),nC(2))
def Uc(i:Nat,j:Nat,k:Nat)->Real:
    return 1/(un*R2()+0.604-Wc(i,j,k))
assert all(0<nC(k) and gr(k,0)==(-10 if k==0 else 0) and gr(k,nC(k))==10 and all(gr(k,i)<=gr(k,i+1) for i in range(nC(k))) for k in range(3))
assert all(Wc(i,j,k)<un*R2()+0.604 and ((0<i and i+1<nC(0) and j+1<nC(1) and k+1<nC(2)) or Wc(i,j,k)<=0.604) for i in range(nC(0)) for j in range(nC(1)) for k in range(nC(2)))
@table(3,nC(0),72)
def Jc(k:Nat,i:Nat,p:Nat)->Real:
    return (real(1) if k==0 else (real(2) if p%2==0 else real(0)))*(gr(k,i+1)-gr(k,i) if p==0 else (sin(p*(pi/20)*(gr(k,i+1)+10))-sin(p*(pi/20)*(gr(k,i)+10)))/(p*(pi/20)))
@table(nC(0),nC(1),72)
def U1(i:Nat,j:Nat,r:Nat)->Real:
    return sum(Jc(2,k,r)*Uc(i,j,k) for k in range(nC(2)))
@table(nC(0),72,72)
def U2(i:Nat,q:Nat,r:Nat)->Real:
    return sum(Jc(1,j,q)*U1(i,j,r) for j in range(nC(1)))
@table(72,72,72)
def U3(p:Nat,q:Nat,r:Nat)->Real:
    return sum(Jc(0,i,p)*U2(i,q,r) for i in range(nC(0)))
def ad(e:Nat,a:Nat,b:Nat)->Nat:
    return a+b if e==0 else (a-b)+(b-a)
def UU(l:Nat,p:Nat,m:Nat,q:Nat)->Real:
    return sum(U3(ad(a,md(l,p,0),md(m,q,0)),ad(b,md(l,p,1),md(m,q,1)),ad(c,md(l,p,2),md(m,q,2))) for a in range(2) for b in range(2) for c in range(2))/8
def m2(l:Nat,p:Nat)->Nat:
    return md(l,p,0)**2+md(l,p,1)**2+md(l,p,2)**2
def od(l:Nat)->Real:
    return (1-sg(l,2))/2
def dg(l:Nat,p:Nat)->Real:
    return max(un*(real(R2())-m2(l,p))-0.014*od(l),0.0001)
def mn(l:Nat,p:Nat)->Real:
    return prod(real(20) if md(l,p,k)==0 else real(10) for k in range(3))
assert (0<R2() and R2()<=1296) and all(m2(l,p)<R2() and md(l,p,1)%2+2*(md(l,p,2)%2)==l and mi(md(l,p,0),md(l,p,1),md(l,p,2))==p for l in range(4) for p in range(nM(l)))
assert all(R2()<=a**2+b**2+c**2 or (mi(a,b,c)<nM(b%2+2*(c%2)) and md(b%2+2*(c%2),mi(a,b,c),0)==a and md(b%2+2*(c%2),mi(a,b,c),1)==b and md(b%2+2*(c%2),mi(a,b,c),2)==c) for a in range(36) for b in range(36) for c in range(36))
assert all(zo(l)+zn(l)<=nO(0) and all(lb(0,zo(l)+t)==l for t in range(zn(l))) and psd(nM(l),lambda p,q:(mn(l,p)/dg(l,p) if p==q else 0)-UU(l,p,l,q)+sum(Z(zo(l)+t,p)*Z(zo(l)+t,q) for t in range(zn(l)))) for l in range(4))
# Gaussian majorant of the smoothed potential
def nG()->Nat: ...
def Ga(i:Nat)->Real: ...
def Gc(i:Nat)->Real: ...
def nT()->Nat: ...
def Gs(i:Nat)->Real: ...
def Gt(m:Real,s:Real)->Real:
    return sum(Gc(i)*(exp(-Ga(i)*m)*(1-Ga(i)*(s-m))) for i in range(nG()))
assert 0<nG() and Ga(0)==0 and Gs(0)==0 and VS(Gs(nT()))<=Gc(0) and all(0<=Ga(i) and 0<=Gc(i) for i in range(nG())) and all(VS(Gs(i))<=Gt(Gs(i),Gs(i)) and VS(Gs(i+1))<=Gt(Gs(i),Gs(i+1)) for i in range(nT()))
def V0(p:Real,u:Real)->Real:
    k=20000000/sqrt(p+real(20000000)**2)
    return 2*pi/p*(k*F0(p*u*k**2))
def VG(i:Nat,j:Nat)->Real:
    p=al(0,i)+al(0,j)
    @table(3)
    def P(k:Nat)->Real:
        return PC(0,i,0,j,k)
    def one(n:Nat,t:Nat)->Real:
        @table(3)
        def Q(k:Nat)->Real:
            return (p*P(k)+Ga(t)*nu(n,k))/(p+Ga(t))
        return exp(-(p*Ga(t)/(p+Ga(t)))*sum((P(k)-nu(n,k))**2 for k in range(3)))*sum(V0(p+Ga(t),sum((Q(k)-nu(m,k))**2 for k in range(3))) for m in range(6))
    return PK(0,i,0,j)*sum(Gc(t)*one(n,t) for n in range(6) for t in range(nG()))
# Lehmann
def de()->Real: ...
def Am(a:Nat,b:Nat)->Real: ...
def t0(i:Nat)->Real:
    return 0.499997*6*al(0,i)+0.604
def t1(i:Nat)->Real:
    return -0.499997*4*al(0,i)**2
@table(2,nP(0),nP(0))
def Hp(b:Nat,i:Nat,j:Nat)->Real:
    return MO(b,i,0,j,1,0,t0(j),t1(j))-MV(b,i,0,j,20000000/sqrt(al(b,i)+al(0,j)+real(20000000)**2),1,0) if i<nP(b) else 0
@table(nO(0))
def so(c:Nat)->Real:
    return 0.014*od(lb(0,c))
@table(2,nP(0),nP(0))
def Hs(b:Nat,i:Nat,j:Nat)->Real:
    return MO(b,i,0,j,1,0,1,0)
@table(2,nP(0),nO(0))
def Hq(b:Nat,i:Nat,c:Nat)->Real:
    return sum(Co(0,c,j)*(Hp(b,i,j)+so(c)*Hs(b,i,j)) for j in range(nP(0)))
@table(2,nO(1),nO(0))
def Hm(b:Nat,a:Nat,c:Nat)->Real:
    return sum(Co(b,a,i)*Hq(b,i,c) for i in range(nP(b)))
@table(nP(0),nP(0))
def Wp(i:Nat,j:Nat)->Real:
    return MO(0,i,0,j,t0(i),t1(i),t0(j),t1(j))
@table(nP(0),nP(0))
def Wv(i:Nat,j:Nat)->Real:
    return MV(0,i,0,j,20000000/sqrt(al(0,i)+al(0,j)+real(20000000)**2),t0(j),t1(j))
@table(nP(0),nO(0))
def Wq(i:Nat,c:Nat)->Real:
    return sum(Co(0,c,j)*(Wp(i,j)-Wv(i,j)-Wv(j,i)) for j in range(nP(0)))
@table(nR(0))
def VGr(r:Nat)->Real:
    return VG(rI(0,r),rJ(0,r))
def dn(b:Nat,a:Nat,c:Nat,r:Nat)->Real:
    return rM(b,r)*(Co(b,a,rI(b,r))*Co(b,c,rJ(b,r))+Co(b,a,rJ(b,r))*Co(b,c,rI(b,r)))/2
@table(nO(0),nO(0))
def Wm(a:Nat,c:Nat)->Real:
    return sum(Co(0,a,i)*Wq(i,c) for i in range(nP(0)))+(sum(dn(0,a,c,r)*VGr(r) for r in range(nR(0))) if xr(lb(0,a),lb(0,c))==0 else 0)
@table(3,nP(0),nP(0))
def Sp(b:Nat,i:Nat,j:Nat)->Real:
    return MO(b,i,b,j,1,0,1,0)
@table(3,nP(0),nO(1))
def Sq(b:Nat,i:Nat,c:Nat)->Real:
    return sum(Co(b,c,j)*Sp(b,i,j) for j in range(nP(b)))
@table(3,nO(1),nO(1))
def Sm(b:Nat,a:Nat,c:Nat)->Real:
    return sum(Co(b,a,i)*Sq(b,i,c) for i in range(nP(b)))
assert psd(nO(1),lambda a,c:(real(1) if a==c else 0)-Sm(1,a,c))
assert 0<de() and psd(nO(0),lambda a,c:-Hm(0,a,c)-(0.00001 if a==c else 0))
def LM(a:Nat,c:Nat)->Real:
    return -Hm(0,a,c)-(Wm(a,c)+so(a)*Hm(0,a,c)+so(c)*Hm(0,c,a)-so(a)*so(c)*Sm(0,a,c)-sum(Hm(1,k,a)*Hm(1,k,c) for k in range(nO(1))))/de()
assert psd(nO(0)+nO(1),lambda a,c:(LM(a,c) if c<nO(0) else 0) if a<nO(0) else (-2*Hm(1,a-nO(0),c) if c<nO(0) else 3*Am(a-nO(0),c-nO(0))+(de()+0.014*(1-od(lb(1,a-nO(0)))) if a==c else 0)))
# Two-electron integrals
@table(3,nP(0),nP(0))
def PKt(b:Nat,i:Nat,j:Nat)->Real:
    return PK(b,i,b,j)
@table(3,nP(0),nP(0),3)
def PCt(b:Nat,i:Nat,j:Nat,k:Nat)->Real:
    return PC(b,i,b,j,k)
def KJ(p:Real,q:Real,d:Real)->Real:
    m=p*q/(p+q)
    return sqrt(pi/(p+q))**3*(2*pi/m*F0(m*d))
def KR(p:Real,q:Real,d:Real)->Real:
    m=p*q/(p+q)
    x=m*d
    return sqrt(pi/(p+q))**3*(pi/m**2*((1+2*x)*F0(x)+exp(-x)))
def EJ(i:Nat,j:Nat,k:Nat,l:Nat)->Real:
    return PKt(2,i,j)*PKt(2,k,l)*KJ(al(2,i)+al(2,j),al(2,k)+al(2,l),sum((PCt(2,i,j,d)-PCt(2,k,l,d))**2 for d in range(3)))
def ER(i:Nat,k:Nat,j:Nat,l:Nat)->Real:
    return PKt(1,i,j)*PKt(1,k,l)*KR(al(1,i)+al(1,j),al(1,k)+al(1,l),sum((PCt(1,i,j,d)-PCt(1,k,l,d))**2 for d in range(3)))
def nN()->Nat: ...
def Nd(t:Nat,a:Nat,b:Nat)->Real: ...
@table(nO(1),nO(1))
def pl(a:Nat,b:Nat)->Nat:
    return xr(lb(1,a),lb(1,b))
@table(nO(1),nO(1),nN())
def Na(a:Nat,b:Nat,t:Nat)->Real:
    return Nd(t,a,b)-Nd(t,b,a)
@table(4,nN(),nP(1),nO(1))
def N1(l:Nat,t:Nat,j:Nat,a:Nat)->Real:
    return sum(Na(a,b,t)*Co(1,b,j) if pl(a,b)==l else 0 for b in range(nO(1)))
def N2(l:Nat,t:Nat,i:Nat,j:Nat)->Real:
    return sum(Co(1,a,i)*N1(l,t,j,a) for a in range(nO(1)))
@table(4,nN(),nR(1))
def N3(l:Nat,t:Nat,r:Nat)->Real:
    return rM(1,r)*N2(l,t,rI(1,r),rJ(1,r))
@table(nR(1),nR(1),4)
def Rg(r:Nat,s:Nat,g:Nat)->Real:
    return ER(rI(1,r),rJ(1,r),pm(1,g,rI(1,s)),pm(1,g,rJ(1,s)))-ER(rI(1,r),rJ(1,r),pm(1,g,rJ(1,s)),pm(1,g,rI(1,s))) if s<=r else 0
@table(4,nR(1),nR(1))
def Rf(l:Nat,r:Nat,s:Nat)->Real:
    return sum(sg(l,g)*Rg(r,s,g) for g in range(4))
@table(4,nN(),nR(1))
def N4(l:Nat,t:Nat,r:Nat)->Real:
    return 2*sum(Rf(l,r,s)*N3(l,t,s) for s in range(r))+Rf(l,r,r)*N3(l,t,r)
assert all(psd(nN(),lambda t,u:(real(1) if t==u else 0)-sum(N3(l,t,r)*N4(l,u,r) for r in range(nR(1)))/8) for l in range(4))
# Pair inequality and sectors
def mC()->Nat: ...
def ee()->Real: ...
def zz()->Real: ...
def Bm(a:Nat,b:Nat)->Real: ...
def Xm(a:Nat,b:Nat,c:Nat,d:Nat)->Real: ...
@table(nO(1),nO(1))
def Ym(a:Nat,c:Nat)->Real:
    return (-ee()-zz() if a==c else 0)-Am(a,c)+((zz() if a==c else 0)-Bm(a,c) if a<mC() and c<mC() else 0)
assert mC()<=nO(1) and 0<=zz() and 0<=-ee()-zz() and psd(nO(1),lambda a,c:Ym(a,c)) and psd(mC(),lambda a,c:Bm(a,c)+(zz() if a==c else 0))
def K3(a:Nat,b:Nat,c:Nat,d:Nat)->Real:
    return (2*Ym(a,c)+(ee()+zz() if a==c else 0)+(2*Bm(a,c)-(zz() if a==c else 0) if a<mC() and b<mC() and c<mC() else 0) if b==d else 0)-(Xm(a,b,c,d) if a<mC() and b<mC() and c<mC() and d<mC() else 0)
@table(3,mC(),mC(),mC(),mC())
def K2(s:Nat,a:Nat,b:Nat,c:Nat,d:Nat)->Real:
    return Xm(a,b,c,d)+((4*Bm(a,c)+(zz() if a==c else 0) if s==0 else (Bm(a,c) if s==1 else 0)) if b==d else 0)
def KK(s:Nat,a:Nat,b:Nat,c:Nat,d:Nat)->Real:
    return K2(s,a,b,c,d) if s<3 else K3(a,b,c,d)+(4*sum(Na(a,b,t)*Na(c,d,t) for t in range(nN())) if b<a and d<c and pl(a,b)==pl(c,d) else 0)
def nD(s:Nat,l:Nat)->Nat: ...
def tu(s:Nat,l:Nat,p:Nat,t:Nat,k:Nat)->Nat: ...
def iv(s:Nat,i:Nat,k:Nat)->Nat: ...
def nt(s:Nat)->Nat:
    return 6 if s==1 else (24 if s==2 else 2)
def da(s:Nat)->Nat:
    return mC() if s<3 else nO(1)
def dc(s:Nat)->Nat:
    return mC() if s==1 or s==2 else 1
def df(s:Nat)->Nat:
    return mC() if s==2 else 1
def IV(s:Nat,a:Nat,b:Nat,c:Nat,d:Nat,k:Nat)->Nat:
    return iv(s,((a*da(s)+b)*dc(s)+c)*df(s)+d,k)
assert all(a==b or ((s==1 or s==2) and (a==c or b==c)) or (s==2 and (a==d or b==d or c==d or xr(pl(a,b),pl(c,d))%3==0)) or (IV(s,a,b,c,d,0)<4 and IV(s,a,b,c,d,1)<nD(s,IV(s,a,b,c,d,0)) and IV(s,a,b,c,d,2)<nt(s) and tu(s,IV(s,a,b,c,d,0),IV(s,a,b,c,d,1),IV(s,a,b,c,d,2),0)==a and tu(s,IV(s,a,b,c,d,0),IV(s,a,b,c,d,1),IV(s,a,b,c,d,2),1)==b and tu(s,IV(s,a,b,c,d,0),IV(s,a,b,c,d,1),IV(s,a,b,c,d,2),2)==c and tu(s,IV(s,a,b,c,d,0),IV(s,a,b,c,d,1),IV(s,a,b,c,d,2),3)==d) for s in range(4) for a in range(da(s)) for b in range(da(s)) for c in range(dc(s)) for d in range(df(s)))
assert all((tu(s,l,p,t,0)<da(s) and tu(s,l,p,t,1)<da(s) and tu(s,l,p,t,2)<dc(s) and tu(s,l,p,t,3)<df(s)) and (IV(s,tu(s,l,p,t,0),tu(s,l,p,t,1),tu(s,l,p,t,2),tu(s,l,p,t,3),0)==l and IV(s,tu(s,l,p,t,0),tu(s,l,p,t,1),tu(s,l,p,t,2),tu(s,l,p,t,3),1)==p and IV(s,tu(s,l,p,t,0),tu(s,l,p,t,1),tu(s,l,p,t,2),tu(s,l,p,t,3),2)==t) and xr(pl(tu(s,l,p,t,0),tu(s,l,p,t,1)),pl(tu(s,l,p,t,2),tu(s,l,p,t,3)))==l and (t+1==nt(s) or (tu(s,l,p,t+1,0)==tu(s,l,p,t,1) and tu(s,l,p,t+1,1)==tu(s,l,p,t,0) and tu(s,l,p,t+1,2)==tu(s,l,p,t,2) and tu(s,l,p,t+1,3)==tu(s,l,p,t,3)) or ((s==1 or s==2) and tu(s,l,p,t+1,0)==tu(s,l,p,t,0) and tu(s,l,p,t+1,1)==tu(s,l,p,t,2) and tu(s,l,p,t+1,2)==tu(s,l,p,t,1) and tu(s,l,p,t+1,3)==tu(s,l,p,t,3)) or (s==2 and tu(s,l,p,t+1,0)==tu(s,l,p,t,0) and tu(s,l,p,t+1,1)==tu(s,l,p,t,1) and tu(s,l,p,t+1,2)==tu(s,l,p,t,3) and tu(s,l,p,t+1,3)==tu(s,l,p,t,2))) for s in range(4) for l in range(4) for p in range(nD(s,l)) for t in range(nt(s)))
assert all(pl(a,b)==pl(c,d) or KK(s,a,b,c,d)==0 for s in range(4) for a in range(da(s)) for b in range(da(s)) for c in range(da(s)) for d in range(da(s)))
@table(48)
def sn(t:Nat)->Real:
    return (-1)**t
def mD()->Nat: ...
@table(4,4,mD(),mC(),mC())
def msk(s:Nat,l:Nat,p:Nat,c:Nat,d:Nat)->Nat:
    return 0 if sum(1 if tu(s,l,p,t,2)==c and tu(s,l,p,t,3)==d else 0 for t in range(nt(s)))==0 else 1
assert all(msk(s,l,p,tu(s,l,p,t,2),tu(s,l,p,t,3))==1 for s in range(4) for l in range(4) for p in range(nD(s,l)) for t in range(nt(s)))
assert all(psd(nD(s,l),lambda p,q:sum(sum(sn(t+u)*KK(s,tu(s,l,p,t,0),tu(s,l,p,t,1),tu(s,l,q,u,0),tu(s,l,q,u,1)) if tu(s,l,p,t,2)==tu(s,l,q,u,2) and tu(s,l,p,t,3)==tu(s,l,q,u,3) else 0 for u in range(nt(s))) if msk(s,l,q,tu(s,l,p,t,2),tu(s,l,p,t,3))==1 else 0 for t in range(nt(s)))) for s in range(4) for l in range(4))
# Upper bound
def nQ()->Nat: ...
def qI(q:Nat)->Nat: ...
def qJ(q:Nat)->Nat: ...
def qx(i:Nat,j:Nat)->Nat: ...
def n1()->Nat: ...
def sI(r:Nat)->Nat: ...
def sM(r:Nat)->Nat: ...
def nU()->Nat: ...
def cv(p:Nat,q:Nat)->Real: ...
assert nO(2)<=nP(2) and all(qx(i,j)<nQ() and (nO(2)<=i or nO(2)<=j or qx(i,j)<nU()) and ((qI(qx(i,j))==i and qJ(qx(i,j))==j) or (qI(qx(i,j))==j and qJ(qx(i,j))==i)) for i in range(nP(2)) for j in range(nP(2)))
assert all(sI(r)<nP(2) for r in range(n1())) and all(sum(sM(r) if pm(2,g,sI(r))==i else 0 for r in range(n1()) for g in range(4))==4 for i in range(nP(2)))
@table(nO(2),n1())
def Cs(a:Nat,k:Nat)->Real:
    return real(sM(k))/4*Co(2,a,sI(k))
@table(nR(2),nQ())
def E0(r:Nat,q:Nat)->Real:
    return EJ(rI(2,r),rJ(2,r),qI(q),qJ(q))
@table(nR(2),nP(2),4,n1())
def E1(r:Nat,k:Nat,l:Nat,j:Nat)->Real:
    return sum(sg(l,g)*E0(r,qx(k,pm(2,g,sI(j)))) for g in range(4))
@table(nR(2),nO(2),nP(2))
def E2(r:Nat,d:Nat,k:Nat)->Real:
    return sum(Cs(d,j)*E1(r,k,lb(2,d),j) for j in range(n1()))
@table(nU(),nR(2))
def E3(q:Nat,r:Nat)->Real:
    return sum(Co(2,qI(q),k)*E2(r,qJ(q),k) for k in range(nP(2)))
@table(nU(),nR(2))
def Dn(q:Nat,r:Nat)->Real:
    return dn(2,qI(q),qJ(q),r)
@table(nO(2),nO(2))
def ul(a:Nat,b:Nat)->Nat:
    return xr(lb(2,a),lb(2,b))
@table(nU(),nU())
def E4(p:Nat,q:Nat)->Real:
    return sum(Dn(p,r)*E3(q,r) for r in range(nR(2))) if q<=p and ul(qI(p),qJ(p))==ul(qI(q),qJ(q)) else 0
@table(nR(2))
def hr(r:Nat)->Real:
    i=rI(2,r)
    j=rJ(2,r)
    return 2*MO(2,i,2,j,6*al(2,i),-4*al(2,i)**2,1,0)-4*MV(2,i,2,j,1,1,0)
@table(nO(2),nO(2))
def hu(a:Nat,c:Nat)->Real:
    return sum(dn(2,a,c,r)*hr(r) for r in range(nR(2))) if ul(a,c)==0 else 0
@table(nO(2),nO(2),nO(2),nO(2))
def c0(a:Nat,b:Nat,c:Nat,d:Nat)->Real:
    return (1 if a<b else -1)*(1 if c<d else -1)*cv(qx(a,b),qx(c,d))
assert all(c0(b,a,c,d)==-c0(a,b,c,d) and c0(a,c,b,d)==-c0(a,b,c,d) and c0(a,b,d,c)==-c0(a,b,c,d) and (xr(ul(a,b),ul(c,d))==1 or c0(a,b,c,d)==0) for a in range(nO(2)) for b in range(nO(2)) for c in range(nO(2)) for d in range(nO(2)))
@table(nO(2),nO(2),nO(2),nO(2))
def c1(a:Nat,b:Nat,c:Nat,d:Nat)->Real:
    return sum(Sm(2,d,e)*c0(a,b,c,e) for e in range(nO(2)))
@table(nO(2),nO(2),nO(2),nO(2))
def c2(a:Nat,b:Nat,c:Nat,d:Nat)->Real:
    return sum(Sm(2,a,e)*c1(c,d,e,b) for e in range(nO(2)))
def EU()->Real: ...
@table(nO(2),nO(2),nO(2),nO(2))
def KU(a:Nat,b:Nat,c:Nat,d:Nat)->Real:
    return (hu(a,c)-EU()*Sm(2,a,c))*Sm(2,b,d)+6*(E4(qx(a,c),qx(b,d)) if qx(b,d)<=qx(a,c) else E4(qx(b,d),qx(a,c)))
assert show(sum(c0(a,b,c,d)*sum(KU(a,b,e,f)*c2(c,d,e,f) if ul(a,e)==ul(b,f) else 0 for e in range(nO(2)) for f in range(nO(2))) if xr(ul(a,b),ul(c,d))==1 else 0 for a in range(nO(2)) for b in range(nO(2)) for c in range(nO(2)) for d in range(c)))<0
EN=sum(1/sqrt(sum((nu(n,k)-nu(m,k))**2 for k in range(3))) for n in range(6) for m in range(n))
assert -1.350920<=show(6*ee()-4*(0.618+de())+EN) and show(EU()+EN)<-1.339575
```

The certificate's arrays, by value or by size: rX: 3 × 667 × 667; th = 0.085; cap = 8.2; cw = 0.08931792533528228; nF = 56; fa: 56; fb: 56; nS = 9990; fs: 9991; nC = [450, 240, 225]; gr: 3 × 451; R2 = 933; nM = [4202, 4003, 4003, 3833]; md: 4 × 4202 × 3; mi: 36 × 36 × 36; Z: 51 × 4202; zn = [20, 12, 12, 7]; zo = [0, 20, 32, 44, 51]; nG = 69; Ga: 69; Gc: 69; nT = 130000; Gs: 130001; nP = [667, 174, 174]; nO = [51, 144, 48]; nR = [58311, 3912, 3912]; al: 3 × 667; ce: 3 × 667 × 3; pm: 3 × 4 × 667; Co: 3 × 144 × 667; lb: 3 × 144; rI: 3 × 58311; rJ: 3 × 58311; rM: 3 × 58311; nQ = 15225; qI: 15225; qJ: 15225; qx: 174 × 174; n1 = 48; sI: 48; sM: 48; nU = 1176; cv: 1176 × 1176; EU = -7.3598716767589725; de = 0.11199999999999999; Am: 144 × 144; nN = 98; Nd: 98 × 144 × 144; mC = 26; ee = -0.7418410902992026; zz = 0.16798709839991255; Bm: 26 × 26; Xm: 26 × 26 × 26 × 26; tu: 4 × 4 × 3738 × 24 × 4; iv: 4 × 456976 × 3; nD = [[78, 82, 87, 78], [630, 650, 650, 670], [0, 3738, 3698, 0], [2610, 2538, 2646, 2502]]; mD = 3738.

The calls to `show` printed:

```text
[-3.599995692609104752543236e-6 +/- 1.79e-25]
[-1.350750560194472518703253 +/- 4.59e-25]
[-1.339575695158229173885263 +/- 4.95e-25]
```

## Proof

Comments that start with `-->` or `/->` are Lean's own output: what is new in the first goal and its hypotheses before the next tactic, apart from very long entries. In them, … is a subterm that hasn't changed since that goal or hypothesis was last shown.

```lean
-- Left out here: 33 repetitive declarations (f0, f1, f2, …, sum).
noncomputable section
open MeasureTheory Finset Real Filter Topology
section
variable {α : Type} [MeasureSpace α] {f g : α → ℝ} {u v : ℝ}
lemma HI.rs {n} {f : ℕ → α → ℝ} {u : ℕ → ℝ} (h : ∀ i < n, HI (f i) (u i)) : HI (fun x => ∑ i ∈ range n, f i x) (∑ i ∈ range n, u i) := HI.sum fun i hi => h i (mem_range.1 hi)
lemma HI.cg (h : HI f u) (a : ∀ x, f x=g x) (b : u=v) : HI g v := by rwa [← funext a,← b]
lemma HI.le (h : HI f u) (k : HI g v) (a : ∀ x, f x ≤ g x) : u ≤ v := by rw [← h.2,← k.2]; exact integral_mono h.1 k.1 a
lemma HI.of (h : Integrable f) : HI f (∫ x, f x) := ⟨h,rfl⟩
lemma HI.pi [SigmaFinite (volume : Measure α)] {n} {f : Fin n → α → ℝ} {u : Fin n → ℝ} (h : ∀ i, HI (f i) (u i)) : HI (fun x : Fin n → α => ∏ i, f i (x i)) (∏ i, u i) := …  -- left out, as it's much like another proof
end
lemma sc {n} {f g : ℕ → ℝ} (h : ∀ i < n, f i=g i) : ∑ i ∈ range n, f i=∑ i ∈ range n, g i := sum_congr rfl fun i hi => h i (mem_range.1 hi)
lemma sle {n} {f g : ℕ → ℝ} (h : ∀ i < n, f i≤ g i) : ∑ i ∈ range n, f i≤∑ i ∈ range n, g i := sum_le_sum fun i hi => h i (mem_range.1 hi)
lemma snn {n} {g : ℕ → ℝ} (h : ∀ i < n, 0≤ g i) : 0≤∑ i ∈ range n, g i := sum_nonneg fun i hi => h i (mem_range.1 hi)
def d2 (x y : X) : ℝ := ∑ k, (x k-y k)^2
lemma d2n (x y) : 0≤ d2 x y := by unfold d2; positivity
lemma d2k (x y : X) (k) : (x k-y k)^2≤ d2 x y := single_le_sum (f:=fun k => (x k-y k)^2) (fun _ _ => sq_nonneg _) (mem_univ k)
lemma d2p {x y} (h : x≠y) : 0<d2 x y := by
  obtain ⟨k,h⟩ := Function.ne_iff.1 h
  have := sub_ne_zero.2 h
  exact lt_of_lt_of_le (by positivity) (d2k x y k)
@[fun_prop] lemma d2c {α} [TopologicalSpace α] {f g : α → X} (h : Continuous f) (k : Continuous g) : Continuous fun x => d2 (f x) (g x) := by unfold d2; fun_prop
def ga (a : ℝ) (A x : X) := exp (-a*d2 x A)
def pc (a b : ℝ) (A B : X) : X := fun k => (a*A k+b*B k)/(a+b)
def pk (a b : ℝ) (A B : X) := exp (-(a*b/(a+b))*d2 A B)
lemma gmul {a b : ℝ} (h : 0<a+b) (A B x) : ga a A x*ga b B x=pk a b A B*ga (a+b) (pc a b A B) x := by
  simp only [ga,pk,← exp_add,d2,pc,Fin.sum_univ_three]; congr 1; field_simp; /-> ⊢ (-(a * ((x 0 - A 0) ^ 2 + (x 1 - A 1) ^ 2 + (x 2 - A 2) ^ 2)) + -(b * ((x 0 - B 0) ^ 2 + (x 1 - B 1) ^ 2 + (x 2 - B 2) ^ 2))) * (a + b) = -(a * b * ((A 0 - B 0) ^ 2 + (A 1 - B 1) ^ 2 + (A 2 - B 2) ^ 2)) + -((x 0 * (a + b) - (a * A 0 + b * B 0)) ^ 2 + (x 1 * (a + b) - (a * A 1 + b * B 1)) ^ 2 + (x 2 * (a + b) - (a * A 2 + b * B 2)) ^ 2) -/ ring
lemma mom1 {p : ℝ} (h : 0<p) (P A B a b c d : ℝ) : HI (fun x => exp (-p*(x-P)^2)*((a+b*(x-A)^2)*(c+d*(x-B)^2)))
    (√(π/p)*((a+b*((P-A)^2+1/(2*p)))*(c+d*((P-B)^2+1/(2*p)))+b*d*(2*(P-A)*(P-B)/p+1/(2*p^2)))) := by
  have I (n : ℕ) : Integrable fun x : ℝ => x^n*exp (-p*x^2) := by
    simpa using integrable_rpow_mul_exp_neg_mul_sq h (s:=n) (by linarith [n.cast_nonneg (α:=ℝ)])
  have R (n : ℕ) {v} (k : HI (fun x : ℝ => x^(n-1)*exp (-p*x^2)) v) : HI (fun x : ℝ => x^(n+1)*exp (-p*x^2)) (n*v/(2*p)) := by
    have J := (k.mul n).sub ((HI.of (I (n+1))).mul (2*p))
    --> J : HI (fun x => ↑n * (x ^ (n - 1) * rexp (-p * x ^ 2)) - 2 * p * (x ^ (n + 1) * rexp (-p * x ^ 2))) (↑n * v - 2 * p * ∫ (x : ℝ), x ^ (n + 1) * rexp (-p * x ^ 2))
    have := integral_eq_zero_of_hasDerivAt_of_integrable (fun x => ((hasDerivAt_pow n x).fun_mul ((hasDerivAt_pow 2 x).const_mul (-p)).exp).congr_deriv (by norm_num; ring)) J.1 (I n)
    --> this : ∫ (x : ℝ), ↑n * (x ^ (n - 1) * rexp (-p * x ^ 2)) - 2 * p * (x ^ (n + 1) * rexp (-p * x ^ 2)) = 0
    rw [J.2] at this
    --> this : ↑n * v - 2 * p * ∫ (x : ℝ), x ^ (n + 1) * rexp (-p * x ^ 2) = 0
    exact ⟨I _,by rw [eq_div_iff (by positivity)]; /-> ⊢ (∫ (x : ℝ), (fun x => x ^ (n + 1) * rexp (-p * x ^ 2)) x) * (2 * p) = ↑n * v -/ linarith⟩
  have m0 : HI (fun x : ℝ => x^0*exp (-p*x^2)) √(π/p) := ⟨I 0,by simpa using integral_gaussian p⟩
  have m1 := R 0 m0
  --> m1 : HI (fun x => x ^ (0 + 1) * rexp (-p * x ^ 2)) (↑0 * √(π / p) / (2 * p))
  have m2 := R 1 m0
  --> m2 : HI (fun x => x ^ (1 + 1) * rexp (-p * x ^ 2)) (↑1 * √(π / p) / (2 * p))
  let u := a+b*(P-A)^2; let v := c+d*(P-B)^2; let s := 2*b*(P-A); let t := 2*d*(P-B)
  have J := ((((m0.mul (u*v)).add (m1.mul (u*t+v*s))).add (m2.mul (u*d+v*b+s*t))).add ((R 2 m1).mul (s*d+t*b))).add ((R 3 m2).mul (b*d))
  refine HI.cg ⟨J.1.comp_sub_right P,Eq.trans (by exact integral_sub_right_eq_self (μ:=volume) (fun x : ℝ => u*v*(x^0*exp (-p*x^2))+(u*t+v*s)*(x^1*exp (-p*x^2))+(u*d+v*b+s*t)*(x^2*exp (-p*x^2))+(s*d+t*b)*(x^3*exp (-p*x^2))+b*d*(x^4*exp (-p*x^2))) P) J.2⟩ (fun x => ?_) ?_ <;> simp only [u,v,s,t] <;> push_cast <;> ring
def dt (P A B : X) := ∑ k, (P k-A k)*(P k-B k)
lemma mom {p : ℝ} (h : 0<p) (P A B : X) (a b c d : ℝ) : HI (fun x => ga p P x*((a+b*d2 x A)*(c+d*d2 x B)))
    (√(π/p)^3*((a+b*(d2 P A+3/(2*p)))*(c+d*(d2 P B+3/(2*p)))+b*d*(2*dt P A B/p+3/(2*p^2)))) := by
  refine (HI.sum (s:=univ) fun (k : Fin 3) _ => HI.sum (s:=univ) fun (l : Fin 3) _ => HI.pi fun i => mom1 h (P i) (A i) (B i) (if i=k then a/3 else 1) (if i=k then b else 0) (if i=l then c/3 else 1) (if i=l then d else 0)).cg (fun x => ?_) ?_ <;>
  simp only [ga,d2,dt,Fin.sum_univ_three,Fin.prod_univ_three,mul_add (-p),exp_add,Fin.reduceEq,if_true,if_false] <;> ring
def Fb (n : ℕ) (x : ℝ) := … (left out)
@[fun_prop] lemma Fbc (n) : Continuous (Fb n) := by unfold Fb; exact intervalIntegral.continuous_parametric_intervalIntegral_of_continuous' (by fun_prop) _ _
macro "ii" : tactic => `(tactic| exact Continuous.intervalIntegrable (by fun_prop) _ _)
lemma Fbr (n : ℕ) (x) : (2*n+1)*Fb n x-2*x*Fb (n+1) x=exp (-x) := by
  simp only [Fb,← intervalIntegral.integral_const_mul]
  rw [← intervalIntegral.integral_sub (by ii) (by ii),intervalIntegral.integral_eq_sub_of_hasDerivAt (f:=fun t => t^(2*n+1)*exp (-x*t^2)) _ (by ii)]
  · simp
  exact fun t _ => ((hasDerivAt_pow _ t).fun_mul ((hasDerivAt_pow 2 t).const_mul (-x)).exp).congr_deriv (by norm_num; ring)
lemma Fbs (n : ℕ) (x k : ℝ) : ∫ t in (0:ℝ)..k, t^(2*n)*exp (-x*t^2)=k^(2*n+1)*Fb n (x*k^2) := by
  have := intervalIntegral.mul_integral_comp_mul_left (a:=0) (b:=1) (c:=k) (f:=fun t => t^(2*n)*exp (-x*t^2))
  --> this : k * ∫ (x_1 : ℝ) in 0..1, (k * x_1) ^ (2 * n) * rexp (-x * (k * x_1) ^ 2) = ∫ (x_1 : ℝ) in k * 0..k * 1, x_1 ^ (2 * n) * rexp (-x * x_1 ^ 2)
  simp only [mul_zero,mul_one] at this
  --> this : … = ∫ (x_1 : ℝ) in 0..k, x_1 ^ (2 * n) * rexp (-x * x_1 ^ 2)
  rw [← this]; simp only [Fb,← intervalIntegral.integral_const_mul]; congr 1; ext t; /-> t : ℝ  ⊢ k * ((k * t) ^ (2 * n) * rexp (-x * (k * t) ^ 2)) = k ^ (2 * n + 1) * (t ^ (2 * n) * rexp (-(x * k ^ 2) * t ^ 2)) -/ ring_nf
def vs (m s : ℝ) := 2/√π*∫ t in (0:ℝ)..m, exp (-t^2*s)
@[fun_prop] lemma vsc (m) : Continuous (vs m) := continuous_const.mul (intervalIntegral.continuous_parametric_intervalIntegral_of_continuous' (by fun_prop) _ _)
lemma vsF (m s) : vs m s=2/√π*(m*Fb 0 (s*m^2)) := by
  have := Fbs 0 s m
  --> this : ∫ (t : ℝ) in 0..m, t ^ (2 * 0) * rexp (-s * t ^ 2) = m ^ (2 * 0 + 1) * Fb 0 (s * m ^ 2)
  simp only [mul_zero,pow_zero,one_mul,zero_add,pow_one] at this
  --> this : ∫ (t : ℝ) in 0..m, rexp (-s * t ^ 2) = m * Fb 0 (s * m ^ 2)
  rw [← this,vs]; congr 2; ext t; /-> t : ℝ  ⊢ rexp (-t ^ 2 * s) = rexp (-s * t ^ 2) -/ ring_nf
lemma vsn {m} (h : 0≤ m) (s) : 0≤ vs m s := mul_nonneg (by positivity) (intervalIntegral.integral_nonneg h fun _ _ => (exp_pos _).le)
lemma vsa {m s t} (h : 0≤ m) (k : s≤ t) : vs m t≤ vs m s := mul_le_mul_of_nonneg_left (intervalIntegral.integral_mono_on h (by ii) (by ii) fun x _ => exp_le_exp.2 (by nlinarith [sq_nonneg x])) (by positivity)
lemma vst {s} (h : 0<s) : Tendsto (vs · s) atTop (𝓝 (1/√s)) := by
  have := (intervalIntegral_tendsto_integral_Ioi 0 (integrable_exp_neg_mul_sq h).integrableOn tendsto_id).const_mul (2/√π)
  --> this : Tendsto (fun x => 2 / √π * ∫ (x : ℝ) in 0..id x, rexp (-s * x ^ 2)) atTop (𝓝 (2 / √π * ∫ (x : ℝ) in Set.Ioi 0, rexp (-s * x ^ 2) ∂volume))
  rw [integral_gaussian_Ioi,sqrt_div pi_pos.le] at this
  --> this : Tendsto (fun x => 2 / √π * ∫ (x : ℝ) in 0..id x, rexp (-s * x ^ 2)) atTop (𝓝 (2 / √π * (√π / √s / 2)))
  convert this using 2
  --> ⊢ vs x✝ s = 2 / √π * ∫ (x : ℝ) in 0..id x✝, rexp (-s * x ^ 2)
  · simp [vs,mul_comm]
  --> ⊢ 1 / √s = 2 / √π * (√π / √s / 2)
  · field_simp
lemma vsl {m s} (k : 0≤ m) (h : 0<s) : vs m s≤1/√s := ge_of_tendsto (vst h) <| (eventually_ge_atTop m).mono fun n hn =>
  mul_le_mul_of_nonneg_left (intervalIntegral.integral_mono_interval le_rfl k hn (.of_forall fun _ => (exp_pos _).le) (by ii)) (by positivity)
def cl (x A : X) := 1/√(d2 x A)
lemma cln (x A) : 0≤ cl x A := by unfold cl; positivity
lemma clm (A) : Measurable (cl · A) := by unfold cl d2; /-> ⊢ Measurable fun x => 1 / √(∑ k, (x k - A k) ^ 2) -/ fun_prop
lemma cls (x A) : cl (x-A) 0=cl x A := by simp [cl,d2]
lemma clb (x) : cl x 0≤‖x‖⁻¹ := by
  by_cases h : x=0
  --> h : x = 0
  · simp [h,cl,d2]
  --> h : ¬x = 0
  rw [cl,one_div]
  --> ⊢ (√(d2 x 0))⁻¹ ≤ ‖x‖⁻¹
  exact inv_anti₀ (norm_pos_iff.2 h) ((pi_norm_le_iff_of_nonneg (sqrt_nonneg _)).2 fun k => abs_le_sqrt (by simpa using d2k x 0 k))
lemma cloc : LocallyIntegrable (cl · 0) := locallyIntegrable_of_norm_le_rpow (C:=1) (α:=1) (by simp) (by simp) (.of_forall fun x => by simpa [abs_of_nonneg (cln _ _),rpow_neg_one] using clb x) (clm 0).aestronglyMeasurable
lemma cli {f : X → ℝ} (c : Continuous f) (h : Integrable f) (A) : Integrable fun x => f x*cl x A := by
  have Z {f : X → ℝ} (c : Continuous f) (h : Integrable f) : Integrable fun x => f x*cl x 0 := by
    have K := isCompact_closedBall (0:X) 1
    --> K : IsCompact (Metric.closedBall 0 1)
    rw [← integrableOn_univ,← Set.union_compl_self (Metric.closedBall 0 1)]
    --> ⊢ IntegrableOn (fun x => f x * cl x 0) (Metric.closedBall 0 1 ∪ (Metric.closedBall 0 1)ᶜ) volume
    refine ((cloc.integrableOn_isCompact K).continuousOn_mul c.continuousOn K).union (h.restrict.mul_bdd (c:=1) (clm 0).aestronglyMeasurable ?_)
    --> ⊢ ∀ᵐ (x : X) ∂volume.restrict (Metric.closedBall 0 1)ᶜ, ‖cl x 0‖ ≤ 1
    filter_upwards [ae_restrict_mem K.measurableSet.compl] with x hx
    --> x : X;  hx : x ∈ (Metric.closedBall 0 1)ᶜ
    rw [norm_of_nonneg (cln _ _)]; /-> ⊢ cl x 0 ≤ 1 -/ exact (clb x).trans (inv_le_one_of_one_le₀ (le_of_lt (by simpa using hx)))
  simpa [cls] using (Z (f:=fun x => f (x+A)) (by fun_prop) (h.comp_add_right A)).comp_sub_right A
lemma clt {f : X → ℝ} (c : Continuous f) (h : Integrable f) (A) : Tendsto (fun m => ∫ x, f x*vs m (d2 x A)) atTop (𝓝 (∫ x, f x*cl x A)) := by
  refine tendsto_integral_filter_of_dominated_convergence _ (.of_forall fun m => Continuous.aestronglyMeasurable (by fun_prop)) ?_ (cli c h A).norm ?_
  --> ⊢ ∀ᶠ (n : ℝ) in atTop, ∀ᵐ (a : X), ‖f a * vs n (d2 a A)‖ ≤ ‖f a * cl a A‖
  · filter_upwards [eventually_ge_atTop 0] with m hm
    --> m : ℝ;  hm : 0 ≤ m  ⊢ ∀ᵐ (a : X), ‖f a * vs m (d2 a A)‖ ≤ ‖f a * cl a A‖
    filter_upwards [Measure.ae_ne volume A] with x hx
    --> x : X;  hx : x ≠ A  ⊢ ‖f x * vs m (d2 x A)‖ ≤ ‖f x * cl x A‖
    rw [norm_mul,norm_mul,norm_of_nonneg (vsn hm _),norm_of_nonneg (cln _ _)]; gcongr; /-> ⊢ vs m (d2 x A) ≤ cl x A -/ exact vsl hm (d2p hx)
  --> ⊢ ∀ᵐ (a : X), Tendsto (fun n => f a * vs n (d2 a A)) atTop (𝓝 (f a * cl a A))
  · filter_upwards [Measure.ae_ne volume A] with x hx using (vst (d2p hx)).const_mul _
def cm (p k a b u v w : ℝ) := 2*π/p*((a+b*(v+3/(2*p)))*(k*Fb 0 (p*u*k^2))-b*(3/(2*p)+2*w)*(k^3*Fb 1 (p*u*k^2))+b*u*(k^5*Fb 2 (p*u*k^2)))
lemma gint {p} (h : 0<p) (P B) (a b : ℝ) : HI (fun x => ga p P x*(a+b*d2 x B)) (√(π/p)^3*(a+b*(d2 P B+3/(2*p)))) := (mom h P B B a b 1 0).cg (fun x => by ring) (by ring)
lemma gvs {p m} (h : 0<p) (hm : 0≤ m) (P A B) (a b : ℝ) : HI (fun x => ga p P x*(a+b*d2 x B)*vs m (d2 x A)) (cm p (m/√(p+m^2)) a b (d2 P A) (d2 P B) (dt P A B)) := by
  have I : Integrable (Function.uncurry fun (x : X) (t : ℝ) => ga p P x*(a+b*d2 x B)*ga (t^2) A x) (volume.prod (volume.restrict (Set.Ioc 0 m))) := by
    refine ((gint h P B a b).1.comp_fst _).mul_bdd (c:=1) (Continuous.aestronglyMeasurable (by unfold ga; fun_prop)) (.of_forall fun z => ?_)
    --> z : X × ℝ  ⊢ ‖ga (z.2 ^ 2) A z.1‖ ≤ 1
    have := d2n z.1 A
    --> this : 0 ≤ d2 z.1 A
    simp [ga]; /-> ⊢ 0 ≤ z.2 ^ 2 * d2 z.1 A -/ positivity
  refine ((HI.of I.integral_prod_left).mul (2/√π)).cg (fun x => ?_) ?_
  --> x : X
  --> ⊢ 2 / √π * ∫ (y : ℝ) in Set.Ioc 0 m, Function.uncurry (fun x t => ga p P x * (a + b * d2 x B) * ga (t ^ 2) A x) (x, y) = …
  · simp only [Function.uncurry,integral_const_mul,vs,intervalIntegral.integral_of_le hm,ga]; /-> ⊢ 2 / √π * (rexp (-p * d2 x P) * (a + b * d2 x B) * ∫ (a : ℝ) in Set.Ioc 0 m, rexp (-a ^ 2 * d2 x A)) = rexp (-p * d2 x P) * (a + b * d2 x B) * (2 / √π * ∫ (a : ℝ) in Set.Ioc 0 m, rexp (-a ^ 2 * d2 x A) ∂volume) -/ ring
  --> ⊢ 2 / √π * ∫ (x : X), ∫ (y : ℝ) in Set.Ioc 0 m, Function.uncurry (fun x t => ga p P x * (a + b * d2 x B) * ga (t ^ 2) A x) (x, y) = cm p (m / √(p + m ^ 2)) a b (d2 P A) (d2 P B) (dt P A B)
  simp only [Function.uncurry]
  --> ⊢ 2 / √π * ∫ (x : X), ∫ (y : ℝ) in Set.Ioc 0 m, ga p P x * (a + b * d2 x B) * ga (y ^ 2) A x = …
  rw [integral_integral_swap I,← intervalIntegral.integral_of_le hm]
  --> ⊢ 2 / √π * ∫ (x : ℝ) in 0..m, ∫ (x_1 : X), ga p P x_1 * (a + b * d2 x_1 B) * ga (x ^ 2) A x_1 = …
  let e (n : ℕ) (v : ℝ) := v^(2*n)*exp (-(p*d2 P A)*v^2)
  let G (v : ℝ) := (a+b*(d2 P B+3/(2*p)))*e 0 v-b*(3/(2*p)+2*dt P A B)*e 1 v+b*d2 P A*e 2 v
  have q (t : ℝ) : 0<p+t^2 := by positivity
  have E (t : ℝ) : ∫ x, ga p P x*(a+b*d2 x B)*ga (t^2) A x=√π^3/p*((G ∘ fun t => t/√(p+t^2)) t*(p/√(p+t^2)^3)) := by
    have q := q t
    --> q : 0 < p + t ^ 2
    refine (((gint q (pc p (t^2) P A) B a b).mul (pk p (t^2) P A)).cg (fun x => ?_) ?_).2
    --> x : X  ⊢ pk p (t ^ 2) P A * (ga (p + t ^ 2) (pc p (t ^ 2) P A) x * (a + b * d2 x B)) = …
    · rw [← mul_assoc,← gmul q]; /-> ⊢ ga p P x * ga (t ^ 2) A x * (a + b * d2 x B) = ga p P x * (a + b * d2 x B) * ga (t ^ 2) A x -/ ring
    --> ⊢ pk p (t ^ 2) P A * (√(π / (p + t ^ 2)) ^ 3 * (a + b * (d2 (pc p (t ^ 2) P A) B + 3 / (2 * (p + t ^ 2))))) = …
    have : pk p (t^2) P A=exp (-(p*d2 P A)*(t^2/(p+t^2))) := by unfold pk; congr 1; /-> ⊢ -(p * t ^ 2 / (p + t ^ 2)) * d2 P A = -(p * d2 P A) * (t ^ 2 / (p + t ^ 2)) -/ ring
    simp only [G,e,Function.comp,pow_mul,div_pow t,sq_sqrt q.le,← this,sqrt_div pi_pos.le]
    --> ⊢ pk p (t ^ 2) P A * ((√π / √(p + t ^ 2)) ^ 3 * …) = √π ^ 3 / p * (((a + b * (d2 P B + 3 / (2 * p))) * ((t ^ 2 / (p + t ^ 2)) ^ 0 * pk p (t ^ 2) P A) - b * (3 / (2 * p) + 2 * dt P A B) * ((t ^ 2 / (p + t ^ 2)) ^ 1 * pk p (t ^ 2) P A) + b * d2 P A * ((t ^ 2 / (p + t ^ 2)) ^ 2 * pk p (t ^ 2) P A)) * (p / √(p + t ^ 2) ^ 3))
    simp only [d2,dt,pc,Fin.sum_univ_three]; field_simp; ring
  simp only [E]
  --> ⊢ 2 / √π * ∫ (x : ℝ) in 0..m, √π ^ 3 / p * ((G ∘ fun t => t / √(p + t ^ 2)) x * (p / √(p + x ^ 2) ^ 3)) = …
  rw [intervalIntegral.integral_const_mul,intervalIntegral.integral_comp_mul_deriv (f':=fun t => p/√(p+t^2)^3)]
  --> ⊢ 2 / √π * (√π ^ 3 / p * ∫ (x : ℝ) in 0 / √(p + 0 ^ 2)..m / √(p + m ^ 2), G x) = …
  · simp only [G,e,zero_div]
    --> ⊢ 2 / √π * (√π ^ 3 / p * ∫ (v : ℝ) in 0..m / √(p + m ^ 2), (a + b * (d2 P B + 3 / (2 * p))) * (v ^ (2 * 0) * rexp (-(p * d2 P A) * v ^ 2)) - b * (3 / (2 * p) + 2 * dt P A B) * (v ^ (2 * 1) * rexp (-(p * d2 P A) * v ^ 2)) + b * d2 P A * (v ^ (2 * 2) * rexp (-(p * d2 P A) * v ^ 2))) = …
    rw [intervalIntegral.integral_add (by ii) (by ii),intervalIntegral.integral_sub (by ii) (by ii)]
    --> ⊢ 2 / √π * (√π ^ 3 / p * (((∫ (x : ℝ) in 0..m / √(p + m ^ 2), (a + b * (d2 P B + 3 / (2 * p))) * (x ^ (2 * 0) * rexp (-(p * d2 P A) * x ^ 2))) - ∫ (x : ℝ) in 0..m / √(p + m ^ 2), b * (3 / (2 * p) + 2 * dt P A B) * (x ^ (2 * 1) * rexp (-(p * d2 P A) * x ^ 2))) + ∫ (x : ℝ) in 0..m / √(p + m ^ 2), b * d2 P A * (x ^ (2 * 2) * rexp (-(p * d2 P A) * x ^ 2)))) = …
    simp only [intervalIntegral.integral_const_mul,Fbs,cm]
    rw [pow_succ √π 2,sq_sqrt pi_pos.le,← mul_assoc]; congr 1
    --> ⊢ 2 / √π * (π * √π / p) = 2 * π / p
    · field_simp
    · norm_num
  --> ⊢ ∀ x ∈ Set.uIcc 0 m, HasDerivAt (fun t => t / √(p + t ^ 2)) (p / √(p + x ^ 2) ^ 3) x
  · intro t _
    --> t : ℝ;  a✝ : t ∈ Set.uIcc 0 m  ⊢ HasDerivAt (fun t => t / √(p + t ^ 2)) (p / √(p + t ^ 2) ^ 3) t
    have q := q t
    --> q : 0 < p + t ^ 2
    refine ((hasDerivAt_id' t).fun_div (((hasDerivAt_pow 2 t).const_add p).sqrt q.ne') (by positivity)).congr_deriv ?_
    --> ⊢ (1 * √(p + t ^ 2) - t * (↑2 * t ^ (2 - 1) / (2 * √(p + t ^ 2)))) / √(p + t ^ 2) ^ 2 = p / √(p + t ^ 2) ^ 3
    have := sq_sqrt q.le
    --> this : √(p + t ^ 2) ^ 2 = p + t ^ 2
    norm_num; field_simp; /-> ⊢ √(p + t ^ 2) ^ 2 - t ^ 2 = p -/ linarith
  --> ⊢ ContinuousOn (fun t => p / √(p + t ^ 2) ^ 3) (Set.uIcc 0 m)
  · exact (continuous_const.div (by fun_prop) fun t => by positivity).continuousOn
  --> ⊢ Continuous G
  · simp only [G,e]; /-> ⊢ Continuous fun v => (a + b * (d2 P B + 3 / (2 * p))) * (v ^ (2 * 0) * rexp (-(p * d2 P A) * v ^ 2)) - b * (3 / (2 * p) + 2 * dt P A B) * (v ^ (2 * 1) * rexp (-(p * d2 P A) * v ^ 2)) + b * d2 P A * (v ^ (2 * 2) * rexp (-(p * d2 P A) * v ^ 2)) -/ fun_prop
lemma gcl {p} (h : 0<p) (P A B) (a b : ℝ) : HI (fun x => ga p P x*(a+b*d2 x B)*cl x A) (cm p 1 a b (d2 P A) (d2 P B) (dt P A B)) := by
  have c : Continuous fun x => ga p P x*(a+b*d2 x B) := by unfold ga; /-> ⊢ Continuous fun x => rexp (-p * d2 x P) * (a + b * d2 x B) -/ fun_prop
  have i := (gint h P B a b).1
  --> i : Integrable (fun x => ga p P x * (a + b * d2 x B)) volume
  refine ⟨cli c i A,tendsto_nhds_unique (clt c i A) ?_⟩
  --> ⊢ Tendsto (fun m => ∫ (x : X), ga p P x * (a + b * d2 x B) * vs m (d2 x A)) atTop (𝓝 …)
  have T : Tendsto (fun m => m/√(p+m^2)) atTop (𝓝 1) := by
    have := (((tendsto_atTop_add_const_left _ p (tendsto_pow_atTop (α:=ℝ) two_ne_zero)).const_div_atTop p).const_sub 1).sqrt
    --> this : Tendsto (fun x => √(1 - p / (p + x ^ 2))) atTop (𝓝 √(1 - 0))
    simp only [sub_zero,sqrt_one] at this
    --> this : Tendsto (fun x => √(1 - p / (p + x ^ 2))) atTop (𝓝 1)
    refine this.congr' ((eventually_ge_atTop 0).mono fun m hm => ?_)
    --> m : ℝ;  hm : 0 ≤ m  ⊢ √(1 - p / (p + m ^ 2)) = (fun m => m / √(p + m ^ 2)) m
    have : 1-p/(p+m^2)=m^2/(p+m^2) := by field_simp; /-> ⊢ p + m ^ 2 - p = m ^ 2 -/ ring
    simp only [this,sqrt_div (sq_nonneg m),sqrt_sq hm]
  have C : Continuous fun k => cm p k a b (d2 P A) (d2 P B) (dt P A B) := by unfold cm; /-> ⊢ Continuous fun k => 2 * π / p * ((a + b * (d2 P B + 3 / (2 * p))) * (k * Fb 0 (p * d2 P A * k ^ 2)) - b * (3 / (2 * p) + 2 * dt P A B) * (k ^ 3 * Fb 1 (p * d2 P A * k ^ 2)) + b * d2 P A * (k ^ 5 * Fb 2 (p * d2 P A * k ^ 2))) -/ fun_prop
  exact ((C.tendsto 1).comp T).congr' ((eventually_ge_atTop 0).mono fun m hm => (gvs h hm P A B a b).2.symm)
lemma gconv {p q v} (h : 0<p) (k : 0<q) (P Q) {F : X → ℝ} (m : Measurable F) (n : ∀ x, 0≤ F x) (H : HI (fun z => ga (p*q/(p+q)) (P-Q) z*F z) v) :
    HI (fun z : X×X => ga p P z.1*ga q Q z.2*F (z.1-z.2)) (√(π/(p+q))^3*v) := by
  have pq := add_pos h k
  --> pq : 0 < p + q
  let f (z : X×X) := ga p P (z.1+z.2)*ga q Q z.2*F z.1
  have J (z) : HI (fun y => f (z,y)) (√(π/(p+q))^3*(ga (p*q/(p+q)) (P-Q) z*F z)) := by
    refine ((gint pq (pc p q (P-z) Q) 0 (F z) 0).mul (pk p q (P-z) Q)).cg (fun y => ?_) ?_
    --> y : X  ⊢ pk p q (P - z) Q * (ga (p + q) (pc p q (P - z) Q) y * (F z + 0 * d2 y 0)) = f (z, y)
    · have : d2 y (P-z)=d2 (z+y) P := sum_congr rfl fun _ _ => by simp only [Pi.sub_apply,Pi.add_apply]; /-> x✝¹ : Fin 3;  x✝ : x✝¹ ∈ univ  ⊢ (y x✝¹ - (P x✝¹ - z x✝¹)) ^ 2 = (z x✝¹ + y x✝¹ - P x✝¹) ^ 2 -/ ring
      rw [← mul_assoc,← gmul pq]; /-> ⊢ ga p (P - z) y * ga q Q y * (F z + 0 * d2 y 0) = f (z, y) -/ simp [f,ga,this]
    --> ⊢ pk p q (P - z) Q * (√(π / (p + q)) ^ 3 * (F z + 0 * (d2 (pc p q (P - z) Q) 0 + 3 / (2 * (p + q))))) = √(π / (p + q)) ^ 3 * …
    · have : d2 (P-z) Q=d2 z (P-Q) := sum_congr rfl fun _ _ => by simp only [Pi.sub_apply]; /-> x✝¹ : Fin 3;  x✝ : x✝¹ ∈ univ  ⊢ (P x✝¹ - z x✝¹ - Q x✝¹) ^ 2 = (z x✝¹ - (P x✝¹ - Q x✝¹)) ^ 2 -/ ring
      simp only [pk,ga,this]; /-> ⊢ rexp (-(p * q / (p + q)) * d2 z (P - Q)) * … = √(π / (p + q)) ^ 3 * (rexp (-(p * q / (p + q)) * d2 z (P - Q)) * F z) -/ ring
  have N (z) : ‖f z‖=f z := norm_of_nonneg (by have := n z.1; simp only [f,ga]; /-> z : X × X;  this : 0 ≤ F z.1  ⊢ 0 ≤ rexp (-p * d2 (z.1 + z.2) P) * rexp (-q * d2 z.2 Q) * F z.1 -/ positivity)
  have I : Integrable f (volume.prod volume) := (integrable_prod_iff (Measurable.aestronglyMeasurable (by simp only [f,ga,d2]; fun_prop))).2 ⟨.of_forall fun z => (J z).1,by simp only [N,(J _).2]; /-> ⊢ Integrable (fun x => √(π / (p + q)) ^ 3 * (ga (p * q / (p + q)) (P - Q) x * F x)) volume -/ exact (H.mul _).1⟩
  have M := measurePreserving_sub_prod (volume : Measure X) volume
  --> M : MeasurePreserving (fun z => (z.1 - z.2, z.2)) (volume.prod volume) (volume.prod volume)
  refine HI.cg (f:=fun z : X×X => f (z.1-z.2,z.2)) ⟨M.integrable_comp_of_integrable I,?_⟩ (by simp [f]) rfl
  --> ⊢ ∫ (x : X × X), (fun z => f (z.1 - z.2, z.2)) x = √(π / (p + q)) ^ 3 * v
  refine (integral_map M.aemeasurable (by rw [M.map_eq]; exact I.1)).symm.trans ?_
  --> ⊢ ∫ (y : X × X), f y ∂Measure.map (fun z => (z.1 - z.2, z.2)) (volume.prod volume) = √(π / (p + q)) ^ 3 * v
  rw [M.map_eq,integral_prod _ I]; simp only [(J _).2]; /-> ⊢ ∫ (x : X), √(π / (p + q)) ^ 3 * (ga (p * q / (p + q)) (P - Q) x * F x) = √(π / (p + q)) ^ 3 * v -/ exact (H.mul _).2
def kJ (p q d : ℝ) := √(π/(p+q))^3*(2*π/(p*q/(p+q))*Fb 0 (p*q/(p+q)*d))
def kR (p q d : ℝ) := √(π/(p+q))^3*(π/(p*q/(p+q))^2*((1+2*(p*q/(p+q)*d))*Fb 0 (p*q/(p+q)*d)+exp (-(p*q/(p+q)*d))))
lemma d2s (x y) : d2 (x-y) 0=d2 x y := by simp [d2]
lemma gJ {p q} (h : 0<p) (k : 0<q) (P Q) : HI (fun z : X×X => ga p P z.1*ga q Q z.2*cl z.1 z.2) (kJ p q (d2 P Q)) :=
  (gconv h k P Q (clm 0) (cln · 0) ((gcl (p:=p*q/(p+q)) (by positivity) (P-Q) 0 0 1 0).cg (by simp) rfl)).cg (by simp [cls]) (by simp [cm,kJ,d2s])
lemma gR {p q} (h : 0<p) (k : 0<q) (P Q) : HI (fun z : X×X => ga p P z.1*ga q Q z.2*√(d2 z.1 z.2)) (kR p q (d2 P Q)) := by
  have u : 0<p*q/(p+q) := by positivity
  refine (gconv h k P Q (F:=fun z => √(d2 z 0)) (Continuous.measurable (by fun_prop)) (fun _ => sqrt_nonneg _) ((gcl u (P-Q) 0 0 0 1).cg (fun x => by rw [cl,zero_add,one_mul,mul_assoc,mul_one_div,div_sqrt]) rfl)).cg (by simp [d2s]) ?_
  --> ⊢ √(π / (p + q)) ^ 3 * cm (p * q / (p + q)) 1 0 1 (d2 (P - Q) 0) (d2 (P - Q) 0) (dt (P - Q) 0 0) = kR p q (d2 P Q)
  have : dt (P-Q) 0 0=d2 P Q := by simp [dt,d2,sq]
  simp only [cm,kR,d2s,this,one_pow,mul_one]; congr 1
  --> ⊢ 2 * π / (p * q / (p + q)) * ((0 + 1 * (d2 P Q + 3 / (2 * (p * q / (p + q))))) * (1 * Fb 0 (p * q / (p + q) * d2 P Q)) - 1 * (3 / (2 * (p * q / (p + q))) + 2 * d2 P Q) * (1 * Fb 1 (p * q / (p + q) * d2 P Q)) + 1 * d2 P Q * (1 * Fb 2 (p * q / (p + q) * d2 P Q))) = π / (p * q / (p + q)) ^ 2 * ((1 + 2 * (p * q / (p + q) * d2 P Q)) * Fb 0 (p * q / (p + q) * d2 P Q) + rexp (-(p * q / (p + q) * d2 P Q)))
  generalize p*q/(p+q)=m at *
  --> m : ℝ;  u : 0 < m
  --> ⊢ 2 * π / m * ((0 + 1 * (d2 P Q + 3 / (2 * m))) * (1 * Fb 0 (m * d2 P Q)) - 1 * (3 / (2 * m) + 2 * d2 P Q) * (1 * Fb 1 (m * d2 P Q)) + 1 * d2 P Q * (1 * Fb 2 (m * d2 P Q))) = π / m ^ 2 * ((1 + 2 * (m * d2 P Q)) * Fb 0 (m * d2 P Q) + rexp (-(m * d2 P Q)))
  have a := Fbr 0 (m*d2 P Q); have b := Fbr 1 (m*d2 P Q)
  --> a : (2 * ↑0 + 1) * Fb 0 (m * d2 P Q) - 2 * (m * d2 P Q) * Fb (0 + 1) (m * d2 P Q) = rexp (-(m * d2 P Q))
  --> b : (2 * ↑1 + 1) * Fb 1 (m * d2 P Q) - 2 * (m * d2 P Q) * Fb (1 + 1) (m * d2 P Q) = rexp (-(m * d2 P Q))
  norm_num at a b; field_simp; /-> a : Fb 0 (m * d2 P Q) - 2 * (m * d2 P Q) * Fb 1 (m * d2 P Q) = rexp (-(m * d2 P Q));  b : 3 * Fb 1 (m * d2 P Q) - 2 * (m * d2 P Q) * Fb 2 (m * d2 P Q) = rexp (-(m * d2 P Q))  ⊢ (2 * m * 0 + (2 * m * d2 P Q + 3)) * Fb 0 (m * d2 P Q) - (3 + 2 ^ 2 * m * d2 P Q) * Fb 1 (m * d2 P Q) + 2 * m * d2 P Q * Fb 2 (m * d2 P Q) = Fb 0 (m * d2 P Q) * (1 + 2 * m * d2 P Q) + rexp (-(m * d2 P Q)) -/ linear_combination 2*a-b

end
noncomputable section
open MeasureTheory Finset Real Filter Topology
set_option maxHeartbeats 1000000
def HD (k : Fin 3) (f g : X → ℝ) := ∀ x, ∃ l : X →L[ℝ] ℝ, HasFDerivAt f l x ∧ l (Pi.single k 1)=g x
def L2 (f : X → ℝ) := Continuous f ∧ MemLp f 2
def BC (f : X → ℝ) := Continuous f ∧ ∃ C, ∀ x, |f x|≤ C
def ip (f g : X → ℝ) := ∫ x, f x*g x
lemma ipc (f g) : ip f g=ip g f := by simp [ip,mul_comm]
section
variable {k : Fin 3} {f g f' g' : X → ℝ}
lemma HD.cg (h : HD k f g) (e : ∀ x, g x=g' x) : HD k f g' := by rwa [← funext e]
lemma HD.const (c : ℝ) : HD k (fun _ => c) (fun _ => 0) := fun x => ⟨0,hasFDerivAt_const _ _,rfl⟩
lemma HD.add (h : HD k f f') (j : HD k g g') : HD k (fun x => f x+g x) (fun x => f' x+g' x) := fun x => by
  --> ⊢ ∃ l, HasFDerivAt (fun x => f x + g x) l x ∧ l (Pi.single k 1) = (fun x => f' x + g' x) x
  obtain ⟨l,a,b⟩ := h x; obtain ⟨m,c,d⟩ := j x; /-> l : X →L[ℝ] ℝ;  a : HasFDerivAt f l x;  b : l (Pi.single k 1) = f' x;  m : X →L[ℝ] ℝ;  c : HasFDerivAt g m x;  d : m (Pi.single k 1) = g' x -/ exact ⟨_,a.add c,by simp [b,d]⟩
lemma HD.mul (h : HD k f f') (j : HD k g g') : HD k (fun x => f x*g x) (fun x => f x*g' x+g x*f' x) := fun x => by
  --> ⊢ ∃ l, HasFDerivAt (fun x => f x * g x) l x ∧ l (Pi.single k 1) = (fun x => f x * g' x + g x * f' x) x
  obtain ⟨l,a,b⟩ := h x; obtain ⟨m,c,d⟩ := j x; exact ⟨_,a.mul c,by simp [b,d]⟩
lemma HD.sm (h : HD k f f') (c : ℝ) : HD k (fun x => c*f x) (fun x => c*f' x) := ((HD.const c).mul h).cg (by simp)
lemma HD.comp (h : HD k f f') {p : ℝ → ℝ} (j : ∀ x, HasDerivAt p (g x) (f x)) : HD k (fun x => p (f x)) (fun x => g x*f' x) := fun x => by
  --> ⊢ ∃ l, HasFDerivAt (fun x => p (f x)) l x ∧ l (Pi.single k 1) = (fun x => g x * f' x) x
  obtain ⟨l,a,b⟩ := h x; /-> l : X →L[ℝ] ℝ;  a : HasFDerivAt f l x;  b : l (Pi.single k 1) = f' x -/ exact ⟨_,(j x).comp_hasFDerivAt x a,by simp [b]⟩
lemma HD.rs {n} {f g : ℕ → X → ℝ} (h : ∀ i< n, HD k (f i) (g i)) : HD k (fun x => ∑ i ∈ range n, f i x) (fun x => ∑ i ∈ range n, g i x) := by
  induction n with
  --> h : ∀ i < 0, HD k (f i) (g i)  ⊢ HD k (fun x => ∑ i ∈ range 0, f i x) fun x => ∑ i ∈ range 0, g i x
  | zero => exact HD.const 0
  --> ih : (∀ i < n, HD k (f i) (g i)) → HD k (fun x => ∑ i ∈ range n, f i x) fun x => ∑ i ∈ range n, g i x
  --> h : ∀ i < n + 1, HD k (f i) (g i)
  --> ⊢ HD k (fun x => ∑ i ∈ range (n + 1), f i x) fun x => ∑ i ∈ range (n + 1), g i x
  | succ n ih => simp only [sum_range_succ]; /-> ⊢ HD k (fun x => ∑ i ∈ range n, f i x + f n x) fun x => ∑ i ∈ range n, g i x + g n x -/ exact (ih fun i _ => h i (by omega)).add (h n (by omega))
lemma HD.co (j) (c : ℝ) : HD k (fun x => x j-c) (fun _ => if j=k then 1 else 0) := fun x => ⟨_,(hasFDerivAt_apply j x).sub_const c,by simp [Pi.single_apply]⟩
lemma HD.d2 (A) : HD k (d2 · A) (fun x => 2*(x k-A k)) := by
  have h (j) := (HD.co (k:=k) j (A j)).mul (HD.co j (A j))
  --> h : ∀ (j : Fin 3), HD k (fun x => (x j - A j) * (x j - A j)) fun x => ((x j - A j) * if j = k then 1 else 0) + (x j - A j) * if j = k then 1 else 0
  simp only [_root_.d2,Fin.sum_univ_three,sq]
  --> ⊢ HD k (fun x => (x 0 - A 0) * (x 0 - A 0) + (x 1 - A 1) * (x 1 - A 1) + (x 2 - A 2) * (x 2 - A 2)) fun x => 2 * (x k - A k)
  exact (((h 0).add (h 1)).add (h 2)).cg fun x => by fin_cases k <;> simp <;> ring
lemma HD.eq (h : HD k f g) (x) : fderiv ℝ f x (Pi.single k 1)=g x := by obtain ⟨l,a,b⟩ := h x; /-> l : X →L[ℝ] ℝ;  a : HasFDerivAt f l x;  b : l (Pi.single k 1) = g x -/ rw [a.fderiv,b]
lemma HD.df (h : HD k f g) : Differentiable ℝ f := fun x => (h x).choose_spec.1.differentiableAt
lemma L2.hi (h : L2 f) (j : L2 g) : HI (fun x => f x*g x) (ip f g) := HI.of (h.2.integrable_mul j.2)
lemma L2.add (h : L2 f) (j : L2 g) : L2 fun x => f x+g x := ⟨h.1.add j.1,h.2.add j.2⟩
lemma L2.sub (h : L2 f) (j : L2 g) : L2 fun x => f x-g x := ⟨h.1.sub j.1,h.2.sub j.2⟩
lemma L2.sm (h : L2 f) (c : ℝ) : L2 fun x => c*f x := ⟨continuous_const.mul h.1,h.2.const_mul c⟩
lemma L2.rs {n} {f : ℕ → X → ℝ} (h : ∀ i< n, L2 (f i)) : L2 fun x => ∑ i ∈ range n, f i x := ⟨continuous_finset_sum _ fun i hi => (h i (mem_range.1 hi)).1,memLp_finset_sum _ fun i hi => (h i (mem_range.1 hi)).2⟩
lemma BC.rs {n} {f : ℕ → X → ℝ} (h : ∀ i< n, BC (f i)) : BC fun x => ∑ i ∈ range n, f i x := by
  choose! c C b using h
  --> c : ∀ i < n, Continuous (f i);  C : ℕ → ℝ;  b : ∀ i < n, ∀ (x : X), |f i x| ≤ C i
  exact ⟨continuous_finset_sum _ fun i hi => c i (mem_range.1 hi),∑ i ∈ range n, C i,fun x => (abs_sum_le_sum_abs _ _).trans (sle fun i hi => b i hi x)⟩
lemma BC.mul (h : BC f) (j : L2 g) : L2 fun x => f x*g x := by
  obtain ⟨c,C,b⟩ := h
  --> c : Continuous f;  C : ℝ;  b : ∀ (x : X), |f x| ≤ C
  exact ⟨c.mul j.1,j.2.of_le_mul (c:=C) (c.mul j.1).aestronglyMeasurable (.of_forall fun x => by rw [norm_mul]; gcongr; /-> x : X  ⊢ ‖f x‖ ≤ C -/ exact b x)⟩
lemma ibp (a : HD k f f') (b : HD k g g') (c : L2 f) (d : L2 f') (e : L2 g) (h : L2 g') : ip f g'= -ip f' g := by
  have := integral_mul_fderiv_eq_neg_fderiv_mul_of_integrable (μ:=volume) (f:=f) (g:=g) (v:=Pi.single k 1)
  --> this : Integrable (fun x => (fderiv ℝ f x) (Pi.single k 1) * g x) volume → Integrable (fun x => f x * (fderiv ℝ g x) (Pi.single k 1)) volume → Integrable (fun x => f x * g x) volume → (∀ x ∈ tsupport g, DifferentiableAt ℝ f x) → (∀ x ∈ tsupport f, DifferentiableAt ℝ g x) → ∫ (x : X), f x * (fderiv ℝ g x) (Pi.single k 1) = -∫ (x : X), (fderiv ℝ f x) (Pi.single k 1) * g x
  simp only [a.eq,b.eq] at this
  --> this : Integrable (fun x => f' x * g x) volume → Integrable (fun x => f x * g' x) volume → … → … → … → ∫ (x : X), f x * g' x = -∫ (x : X), f' x * g x
  exact this (d.hi e).1 (c.hi h).1 (c.hi e).1 (fun x _ => a.df x) (fun x _ => b.df x)
end
structure H1 (f : X → ℝ) (d : Fin 3 → X → ℝ) : Prop where
  l : L2 f
  m : ∀ k, L2 (d k)
  d : ∀ k, HD k f (d k)
def kn (d e : Fin 3 → X → ℝ) := ∑ k, ip (d k) (e k)
lemma H1.hi {f g d e} (h : H1 f d) (j : H1 g e) : HI (fun x => ∑ k, d k x*e k x) (kn d e) := HI.sum fun k _ => (h.m k).hi (j.m k)
def lin (n : ℕ) (c : ℕ → ℝ) (f : ℕ → X → ℝ) (x : X) := ∑ i ∈ range n, c i*f i x
lemma L2.lin {n f} (c) (h : ∀ i< n, L2 (f i)) : L2 (lin n c f) := L2.rs fun i hi => (h i hi).sm _
lemma H1.lin {n f} {d : ℕ → Fin 3 → X → ℝ} (c) (h : ∀ i< n, H1 (f i) (d i)) : H1 (lin n c f) (fun k => lin n c (d · k)) := ⟨L2.lin c fun i hi => (h i hi).l,fun k => L2.lin c fun i hi => (h i hi).m k,fun k => HD.rs fun i hi => ((h i hi).d k).sm _⟩
lemma H1.add {f g d e} (h : H1 f d) (j : H1 g e) : H1 (fun x => f x+g x) (fun k x => d k x+e k x) := ⟨h.l.add j.l,fun k => (h.m k).add (j.m k),fun k => (h.d k).add (j.d k)⟩
lemma radial {f d} (h : H1 f d) (A : X) {p q : ℝ → ℝ} (D : ∀ s, 0≤ s → HasDerivAt p (q s) s) (c : Continuous fun x => q (d2 x A)) (C : ℝ) (b : ∀ s, 0≤ s → (1+s)*|p s|+2*s*|q s|≤ C) :
    HI (fun x => (3*p (d2 x A)+2*d2 x A*q (d2 x A))*(f x*f x)+2*f x*∑ k, p (d2 x A)*(x k-A k)*d k x) 0 := by
  have P (k) := (HD.d2 (k:=k) A).comp fun x => D _ (d2n x A)
  --> P : ∀ (k : Fin 3), HD k (fun x => p (d2 x A)) fun x => q (d2 x A) * (2 * (x k - A k))
  have pc := (P 0).df.continuous
  --> pc : Continuous fun x => p (d2 x A)
  have K (k : Fin 3) : HI (fun x => (p (d2 x A)+2*(x k-A k)^2*q (d2 x A))*(f x*f x)+2*f x*(p (d2 x A)*(x k-A k)*d k x)) 0 := by
    have u : BC fun x => p (d2 x A)*(x k-A k) := ⟨pc.mul (by fun_prop),C,fun x => by
      --> x : X  ⊢ |(fun x => p (d2 x A) * (x k - A k)) x| ≤ C
      have := b _ (d2n x A)
      --> this : (1 + d2 x A) * |p (d2 x A)| + 2 * d2 x A * |q (d2 x A)| ≤ C
      have e : |x k-A k|≤1+d2 x A := by nlinarith [d2k x A k,sq_abs (x k-A k),abs_nonneg (x k-A k)]
      rw [abs_mul]; /-> ⊢ |p (d2 x A)| * |x k - A k| ≤ C -/ nlinarith [abs_nonneg (p (d2 x A)),mul_nonneg (d2n x A) (abs_nonneg (q (d2 x A)))]⟩
    have v : BC fun x => p (d2 x A)+2*(x k-A k)^2*q (d2 x A) := ⟨pc.add (Continuous.mul (by fun_prop) c),C,fun x => by
      --> x : X  ⊢ |(fun x => p (d2 x A) + 2 * (x k - A k) ^ 2 * q (d2 x A)) x| ≤ C
      have := b _ (d2n x A)
      --> this : (1 + d2 x A) * |p (d2 x A)| + 2 * d2 x A * |q (d2 x A)| ≤ C
      refine (abs_add_le _ _).trans ?_
      --> ⊢ |p (d2 x A)| + |2 * (x k - A k) ^ 2 * q (d2 x A)| ≤ C
      rw [abs_mul,abs_of_nonneg (a:=2*_) (by positivity)]; /-> ⊢ |p (d2 x A)| + 2 * (x k - A k) ^ 2 * |q (d2 x A)| ≤ C -/ nlinarith [d2k x A k,abs_nonneg (q (d2 x A)),mul_nonneg (d2n x A) (abs_nonneg (p (d2 x A)))]⟩
    have l := (u.mul (h.m k)).add (v.mul h.l)
    --> l : L2 fun x => p (d2 x A) * (x k - A k) * d k x + (p (d2 x A) + 2 * (x k - A k) ^ 2 * q (d2 x A)) * f x
    have := ibp ((((P k).mul (HD.co k (A k))).mul (h.d k)).cg (fun x => by simp only [if_true]; ring)) (h.d k) (u.mul h.l) l h.l (h.m k)
    --> this : ip (fun x => p (d2 x A) * (x k - A k) * f x) (d k) = -ip (fun x => p (d2 x A) * (x k - A k) * d k x + (p (d2 x A) + 2 * (x k - A k) ^ 2 * q (d2 x A)) * f x) f
    exact (((u.mul h.l).hi (h.m k)).add (l.hi h.l)).cg (fun x => by ring) (by linarith)
  refine (HI.sum (s:=univ) fun k _ => K k).cg (fun x => ?_) (by simp)
  --> x : X
  --> ⊢ ∑ i, ((p (d2 x A) + 2 * (x i - A i) ^ 2 * q (d2 x A)) * (f x * f x) + 2 * f x * (p (d2 x A) * (x i - A i) * d i x)) = …
  generalize p _=u; generalize q _=v
  --> u v : ℝ
  --> ⊢ ∑ i, ((u + 2 * (x i - A i) ^ 2 * v) * (f x * f x) + 2 * f x * (u * (x i - A i) * d i x)) = (3 * u + 2 * d2 x A * v) * (f x * f x) + 2 * f x * ∑ k, u * (x k - A k) * d k x
  simp only [d2,Fin.sum_univ_three]; ring
lemma csq {t : ℝ} (h : 0< t) (f : ℝ) (F d : X) : 2*f*∑ k, F k*d k ≥ -(t*∑ k, d k*d k)-(∑ k, F k^2)/t*(f*f) := by
  have : 0≤(∑ k, (t*d k+F k*f)^2)/t := by positivity
  refine sub_nonneg.1 (this.trans_eq ?_)
  --> ⊢ (∑ k, (t * d k + F k * f) ^ 2) / t = 2 * f * ∑ k, F k * d k - (-(t * ∑ k, d k * d k) - (∑ k, F k ^ 2) / t * (f * f))
  simp only [Fin.sum_univ_three]; field_simp; /-> ⊢ (t * d 0 + F 0 * f) ^ 2 + (t * d 1 + f * F 1) ^ 2 + (t * d 2 + f * F 2) ^ 2 = t * f * 2 * (d 0 * F 0 + d 1 * F 1 + d 2 * F 2) - (-(t ^ 2 * (d 0 ^ 2 + d 1 ^ 2 + d 2 ^ 2)) - f ^ 2 * (F 0 ^ 2 + F 1 ^ 2 + F 2 ^ 2)) -/ ring
lemma vsb {m} (h : 0≤ m) (A) : BC fun x => vs m (d2 x A) := ⟨by fun_prop,vs m 0,fun x => by rw [abs_of_nonneg (vsn h _)]; /-> ⊢ vs m (d2 x A) ≤ vs m 0 -/ exact vsa h (d2n _ _)⟩
lemma vsd {m n s : ℝ} (h : 0< m) (k : m≤ n) (hs : 0≤ s) : vs n s≤ vs m s+2/m/ (s+1/n^2) := by
  have hn := h.trans_le k
  --> hn : 0 < n
  have e : 0< s+1/n^2 := by positivity
  have := intervalIntegral.integral_le_sub_of_hasDeriv_right_of_le (g:=fun t => -t⁻¹/(s+1/n^2)) (g':=fun t => (t^2)⁻¹/(s+1/n^2)) (φ:=fun t => exp (-t^2*s)) k
    (((continuousOn_id.inv₀ fun t ht => (h.trans_le ht.1).ne').neg).div_const _)
    (fun t ht => (((hasDerivAt_inv (h.trans ht.1).ne').neg.div_const _).congr_deriv (by simp)).hasDerivWithinAt) (Continuous.integrableOn_Icc (by fun_prop)) (fun t ht => by
      --> t : ℝ;  ht : t ∈ Set.Ioo m n  ⊢ rexp (-t ^ 2 * s) ≤ (t ^ 2)⁻¹ / (s + 1 / n ^ 2)
      have t0 := h.trans ht.1
      --> t0 : 0 < t
      have : t^2*(1/n^2)≤1 := by rw [mul_one_div,div_le_one (by positivity)]; gcongr; /-> ⊢ t ≤ n -/ exact ht.2.le
      rw [neg_mul,exp_neg,div_eq_mul_inv,← mul_inv]; /-> ⊢ (rexp (t ^ 2 * s))⁻¹ ≤ (t ^ 2 * (s + 1 / n ^ 2))⁻¹ -/ exact inv_anti₀ (by positivity) (by linarith [add_one_le_exp (t^2*s)]))
  --> this : ∫ (y : ℝ) in m..n, rexp (-y ^ 2 * s) ≤ -n⁻¹ / (s + 1 / n ^ 2) - -m⁻¹ / (s + 1 / n ^ 2)
  have b : ∫ t in m..n, exp (-t^2*s) ≤ m⁻¹/(s+1/n^2) := by
    simp only [neg_div] at this; /-> this : ∫ (y : ℝ) in m..n, rexp (-y ^ 2 * s) ≤ -(n⁻¹ / (s + 1 / n ^ 2)) - -(m⁻¹ / (s + 1 / n ^ 2)) -/ linarith [show 0≤ n⁻¹/(s+1/n^2) by positivity]
  rw [vs,← intervalIntegral.integral_add_adjacent_intervals (b:=m) (by ii) (by ii),mul_add]
  --> ⊢ (2 / √π * ∫ (x : ℝ) in 0..m, rexp (-x ^ 2 * s)) + 2 / √π * ∫ (x : ℝ) in m..n, rexp (-x ^ 2 * s) ≤ vs m s + 2 / m / (s + 1 / n ^ 2)
  refine add_le_add le_rfl ((mul_le_mul (div_le_self zero_le_two (one_le_sqrt.2 (by linarith [pi_gt_three]))) b (intervalIntegral.integral_nonneg k fun _ _ => (exp_pos _).le) zero_le_two).trans_eq (by ring))
lemma hardy {f d m} (h : H1 f d) (hm : 0< m) (A) : ∫ x, f x*f x*cl x A ≤ ip (fun x => vs m (d2 x A)*f x) f+8/m*kn d d := by
  refine le_of_tendsto (clt (f:=fun x => f x*f x) (h.l.1.mul h.l.1) (h.l.hi h.l).1 A) ((eventually_ge_atTop m).mono fun n hn => ?_)
  --> n : ℝ;  hn : m ≤ n
  --> ⊢ ∫ (x : X), f x * f x * vs n (d2 x A) ≤ ip (fun x => vs m (d2 x A) * f x) f + 8 / m * kn d d
  have n0 := hm.trans_le hn
  --> n0 : 0 < n
  have V (x) := vsd hm hn (d2n x A)
  --> V : ∀ (x : X), vs n (d2 x A) ≤ vs m (d2 x A) + 2 / m / (d2 x A + 1 / n ^ 2)
  have he : 0<1/n^2 := by positivity
  generalize 1/n^2=e at V he
  --> e : ℝ;  V : ∀ (x : X), vs n (d2 x A) ≤ vs m (d2 x A) + 2 / m / (d2 x A + e);  he : 0 < e
  have R := radial h A (p:=fun s => (s+e)⁻¹) (q:=fun s => -1/(s+e)^2) (fun s hs => ((hasDerivAt_id' s).add_const e).inv (by positivity)) (continuous_const.div (by fun_prop) fun x => by have := d2n x A; positivity) (1+3/e) (fun s hs => by
    --> s : ℝ;  hs : 0 ≤ s  ⊢ (1 + s) * |(s + e)⁻¹| + 2 * s * |-1 / (s + e) ^ 2| ≤ 1 + 3 / e
    have : 0< s+e := by positivity
    simp only [abs_inv,abs_div,abs_neg,abs_one,abs_pow,abs_of_pos this]; field_simp; /-> ⊢ e * ((1 + s) * (s + e) + s * 2) ≤ (s + e) ^ 2 * (e + 3) -/ nlinarith [mul_pos he he,mul_nonneg hs he.le,mul_pos (mul_pos he he) this])
  --> R : HI (fun x => (3 * (d2 x A + e)⁻¹ + 2 * d2 x A * (-1 / (d2 x A + e) ^ 2)) * (f x * f x) + 2 * f x * ∑ k, (d2 x A + e)⁻¹ * (x k - A k) * d k x) 0
  have := HI.le ((((vsb n0.le A).mul h.l).hi h.l).add (R.mul 0)) (((((vsb hm.le A).mul h.l).hi h.l).add ((h.hi h).mul (8/m))).add (R.mul (4/m))) (fun x => by
    --> x : X
    --> ⊢ vs n (d2 x A) * f x * f x + 0 * ((3 * (d2 x A + e)⁻¹ + 2 * d2 x A * (-1 / (d2 x A + e) ^ 2)) * (f x * f x) + 2 * f x * ∑ k, (d2 x A + e)⁻¹ * (x k - A k) * d k x) ≤ vs m (d2 x A) * f x * f x + 8 / m * ∑ k, d k x * d k x + 4 / m * ((3 * (d2 x A + e)⁻¹ + 2 * d2 x A * (-1 / (d2 x A + e) ^ 2)) * (f x * f x) + 2 * f x * ∑ k, (d2 x A + e)⁻¹ * (x k - A k) * d k x)
    have s0 := d2n x A
    --> s0 : 0 ≤ d2 x A
    have c := csq two_pos (f x) (fun k => (d2 x A+e)⁻¹*(x k-A k)) (d · x)
    --> c : 2 * f x * ∑ k, (d2 x A + e)⁻¹ * (x k - A k) * d k x ≥ -(2 * ∑ k, d k x * d k x) - (∑ k, ((d2 x A + e)⁻¹ * (x k - A k)) ^ 2) / 2 * (f x * f x)
    simp only [mul_pow] at c; rw [← mul_sum _ _ ((d2 x A+e)⁻¹^2),← d2] at c
    --> c : … ≥ -(2 * ∑ k, d k x * d k x) - (d2 x A + e)⁻¹ ^ 2 * d2 x A / 2 * (f x * f x)
    have v := mul_le_mul_of_nonneg_right (V x) (mul_self_nonneg (f x))
    --> v : vs n (d2 x A) * (f x * f x) ≤ (vs m (d2 x A) + 2 / m / (d2 x A + e)) * (f x * f x)
    generalize d2 x A=s at *
    --> s : ℝ;  s0 : 0 ≤ s
    --> c : 2 * f x * ∑ k, (s + e)⁻¹ * (x k - A k) * d k x ≥ -(2 * ∑ k, d k x * d k x) - (s + e)⁻¹ ^ 2 * s / 2 * (f x * f x)
    --> v : vs n s * (f x * f x) ≤ (vs m s + 2 / m / (s + e)) * (f x * f x)
    --> ⊢ vs n s * f x * f x + 0 * ((3 * (s + e)⁻¹ + 2 * s * (-1 / (s + e) ^ 2)) * (f x * f x) + 2 * f x * ∑ k, (s + e)⁻¹ * (x k - A k) * d k x) ≤ vs m s * f x * f x + 8 / m * ∑ k, d k x * d k x + 4 / m * ((3 * (s + e)⁻¹ + 2 * s * (-1 / (s + e) ^ 2)) * (f x * f x) + 2 * f x * ∑ k, (s + e)⁻¹ * (x k - A k) * d k x)
    have w : 2/m/(s+e)≤4/m*(3*(s+e)⁻¹+2*s*(-1/(s+e)^2)-(s+e)⁻¹^2*s/2) := by field_simp; /-> ⊢ 2 ^ 2 * (s + e) ≤ 4 * (2 * ((s + e) * 3 + -(2 * s)) - s) -/ nlinarith
    have w := mul_le_mul_of_nonneg_right w (mul_self_nonneg (f x))
    --> w : 2 / m / (s + e) * (f x * f x) ≤ … * (f x * f x)
    have c := mul_le_mul_of_nonneg_left c (show 0≤4/m by positivity)
    --> c : 4 / m * (-(2 * ∑ k, d k x * d k x) - (s + e)⁻¹ ^ 2 * s / 2 * (f x * f x)) ≤ 4 / m * (2 * f x * …)
    linear_combination v+w+c)
  --> this : ip (fun x => vs n (d2 x A) * f x) f + 0 * 0 ≤ ip (fun x => vs m (d2 x A) * f x) f + 8 / m * kn d d + 4 / m * 0
  simp only [mul_zero,add_zero] at this
  --> this : ip (fun x => vs n (d2 x A) * f x) f ≤ ip (fun x => vs m (d2 x A) * f x) f + 8 / m * kn d d
  refine le_trans (le_of_eq ?_) this
  --> ⊢ ∫ (x : X), f x * f x * vs n (d2 x A) = ip (fun x => vs n (d2 x A) * f x) f
  unfold ip; congr 1; ext x; /-> x : X  ⊢ f x * f x * vs n (d2 x A) = (fun x => vs n (d2 x A) * f x) x * f x -/ ring
def gd (a : ℝ) (A : X) (k : Fin 3) (x : X) := ga a A x*(-2*a*(x k-A k))
lemma gL {a} (h : 0< a) (A) {F : X → ℝ} (c : Continuous F) (u v : ℝ) (b : ∀ x, |F x|≤ u+v*d2 x A) : L2 fun x => ga a A x*F x := by
  have C : Continuous fun x => ga a A x*F x := by unfold ga; /-> ⊢ Continuous fun x => rexp (-a * d2 x A) * F x -/ fun_prop
  refine ⟨C,(memLp_two_iff_integrable_sq C.aestronglyMeasurable).2 ((mom (add_pos h h) A A A u v u v).1.mono' (C.pow 2).aestronglyMeasurable (.of_forall fun x => ?_))⟩
  --> x : X  ⊢ ‖(ga a A x * F x) ^ 2‖ ≤ ga (a + a) A x * ((u + v * d2 x A) * (u + v * d2 x A))
  rw [norm_of_nonneg (sq_nonneg _),mul_pow,← sq_abs (F x),← sq,show ga (a+a) A x=ga a A x^2 by simp only [ga,sq,← exp_add]; /-> ⊢ rexp (-(a + a) * d2 x A) = rexp (-a * d2 x A + -a * d2 x A) -/ ring_nf]
  --> ⊢ ga a A x ^ 2 * |F x| ^ 2 ≤ ga a A x ^ 2 * (u + v * d2 x A) ^ 2
  gcongr; /-> ⊢ |F x| ≤ u + v * d2 x A -/ exact b x
lemma gH {a} (h : 0< a) (A) : H1 (ga a A) (gd a A) := by
  refine ⟨by simpa using gL h A (continuous_const (y:=1)) 1 0 (by simp),fun k => gL h A (by fun_prop) a a fun x => ?_,fun k => (((HD.d2 A).sm (-a)).comp fun x => hasDerivAt_exp _).cg fun x => by simp only [gd,ga]; /-> k : Fin 3;  x : X  ⊢ rexp (-a * d2 x A) * (-a * (2 * (x k - A k))) = rexp (-a * d2 x A) * (-2 * a * (x k - A k)) -/ ring⟩
  --> k : Fin 3;  x : X  ⊢ |-2 * a * (x k - A k)| ≤ a + a * d2 x A
  rw [abs_le]; /-> ⊢ -(a + a * d2 x A) ≤ -2 * a * (x k - A k) ∧ -2 * a * (x k - A k) ≤ a + a * d2 x A -/ constructor <;> nlinarith [mul_le_mul_of_nonneg_left (d2k x A k) h.le,mul_nonneg h.le (sq_nonneg (x k-A k-1)),mul_nonneg h.le (sq_nonneg (x k-A k+1))]
lemma gT {a} (h : 0< a) (A) (u v : ℝ) : L2 fun x => ga a A x*(u+v*d2 x A) := gL h A (by fun_prop) |u| |v| fun x => (abs_add_le _ _).trans (by rw [abs_mul,abs_of_nonneg (d2n _ _)])
lemma gK {a f d} (h : 0< a) (A) (j : H1 f d) : HI (fun x => ga a A x*(6*a-4*a^2*d2 x A)*f x) (kn (gd a A) d) := by
  have l (k : Fin 3) : L2 fun x => ga a A x*(4*a^2*(x k-A k)^2-2*a) := gL h A (by fun_prop) (2*a) (4*a^2) fun x => by
    --> k : Fin 3;  x : X  ⊢ |4 * a ^ 2 * (x k - A k) ^ 2 - 2 * a| ≤ 2 * a + 4 * a ^ 2 * d2 x A
    rw [abs_le]; /-> ⊢ -(2 * a + 4 * a ^ 2 * d2 x A) ≤ 4 * a ^ 2 * (x k - A k) ^ 2 - 2 * a ∧ 4 * a ^ 2 * (x k - A k) ^ 2 - 2 * a ≤ 2 * a + 4 * a ^ 2 * d2 x A -/ constructor <;> nlinarith [mul_le_mul_of_nonneg_left (d2k x A k) (sq_nonneg a),sq_nonneg (a*(x k-A k))]
  refine (HI.sum (s:=univ) fun k _ => ((l k).hi j.l).mul (-1)).cg (fun x => by simp only [d2,Fin.sum_univ_three]; ring) (sum_congr rfl fun k _ => ?_)
  --> k : Fin 3;  x✝ : k ∈ univ
  --> ⊢ -1 * ip (fun x => ga a A x * (4 * a ^ 2 * (x k - A k) ^ 2 - 2 * a)) f = ip (gd a A k) (d k)
  rw [ibp (f:=gd a A k) ((((gH h A).d k).mul ((HD.co k (A k)).sm (-2*a))).cg fun x => by simp only [gd,if_true]; ring) (j.d k) ((gH h A).m k) (l k) j.l (j.m k)]; /-> ⊢ … = -ip (fun x => ga a A x * (4 * a ^ 2 * (x k - A k) ^ 2 - 2 * a)) f -/ ring

end
noncomputable section
open MeasureTheory Finset Real Filter Topology
set_option maxHeartbeats 1000000
def Box : Set X := Set.Icc (fun _ => -10) (fun _ => 10)
def Bi (f : X → ℝ) := ∫ x in Box, f x
def ind (a b t : ℝ) : ℝ := if a< t ∧ t≤ b then 1 else 0
def bx (x : X) := ∏ k, ind (-10) 10 (x k)
lemma indn (a b t) : 0≤ ind a b t := by unfold ind; positivity
lemma bxe (x) : bx x=if ∀ k, -10< x k ∧ x k≤10 then 1 else 0 := by
  simp [bx,ind,prod_boole]
lemma bxn (x) : 0≤ bx x := by rw [bxe]; /-> ⊢ 0 ≤ if ∀ (k : Fin 3), -10 < x k ∧ x k ≤ 10 then 1 else 0 -/ positivity
lemma bhi {f : X → ℝ} (c : Continuous f) : HI (fun x => bx x*f x) (Bi f) := by
  have e : (fun x => bx x*f x)=(Set.univ.pi fun _ => Set.Ioc (-10:ℝ) 10).indicator f := by
    ext x; /-> x : X  ⊢ bx x * f x = (Set.univ.pi fun x => Set.Ioc (-10) 10).indicator f x -/ simp [bxe,Set.indicator]
  --> e : (fun x => bx x * f x) = (Set.univ.pi fun x => Set.Ioc (-10) 10).indicator f
  have m : MeasurableSet (Set.univ.pi fun _ : Fin 3 => Set.Ioc (-10:ℝ) 10) := .univ_pi fun _ => measurableSet_Ioc
  --> m : MeasurableSet (Set.univ.pi fun x => Set.Ioc (-10) 10)
  have a : (Set.univ.pi fun _ : Fin 3 => Set.Ioc (-10:ℝ) 10) =ᵐ[volume] Box := Measure.univ_pi_Ioc_ae_eq_Icc
  --> a : (Set.univ.pi fun x => Set.Ioc (-10) 10) =ᵐ[volume] Box
  rw [e,HI,integrable_indicator_iff m,integral_indicator m]
  --> ⊢ IntegrableOn f (Set.univ.pi fun x => Set.Ioc (-10) 10) volume ∧ ∫ (x : Fin 3 → ℝ) in Set.univ.pi fun x => Set.Ioc (-10) 10, f x ∂volume = Bi f
  exact ⟨IntegrableOn.congr_set_ae c.integrableOn_Icc a,setIntegral_congr_set a⟩
lemma ihi {a b} (h : a≤ b) {f : ℝ → ℝ} (c : Continuous f) : HI (fun t => ind a b t*f t) (∫ t in a..b, f t) := by
  have e : (fun x => ind a b x*f x)=(Set.Ioc a b).indicator f := by ext x; simp [ind,Set.indicator]
  rw [e,HI,integrable_indicator_iff measurableSet_Ioc,integral_indicator measurableSet_Ioc,intervalIntegral.integral_of_le h]
  exact ⟨c.integrableOn_Ioc,rfl⟩
def cs (p : ℕ) (t : ℝ) := cos (p*(π/20)*(t+10))
def si (p : ℕ) (t : ℝ) := sin (p*(π/20)*(t+10))
@[fun_prop] lemma csc (p) : Continuous (cs p) := by unfold cs; /-> ⊢ Continuous fun t => cos (↑p * (π / 20) * (t + 10)) -/ fun_prop
@[fun_prop] lemma sic (p) : Continuous (si p) := by unfold si; /-> ⊢ Continuous fun t => sin (↑p * (π / 20) * (t + 10)) -/ fun_prop
lemma sid (p t) : HasDerivAt (si p) (cs p t*(p*(π/20))) t :=
  (((hasDerivAt_id' t).add_const 10).const_mul (p*(π/20))).sin.congr_deriv (by simp [cs])
lemma si0 (p) : si p (-10)=0 := by simp [si]
lemma si1 (p) : si p 10=0 := by rw [si,←sin_nat_mul_pi p]; congr 1; /-> ⊢ ↑p * (π / 20) * (10 + 10) = ↑p * π -/ ring
lemma csi {a b} (h : a≤ b) (p) : HI (fun t => ind a b t*cs p t) (if p=0 then b-a else (si p b-si p a)/(p*(π/20))) := by
  refine (ihi h (csc p)).cg (fun _ => rfl) ?_
  --> ⊢ ∫ (t : ℝ) in a..b, cs p t = if p = 0 then b - a else (si p b - si p a) / (↑p * (π / 20))
  split_ifs with z
  --> z : p = 0  ⊢ ∫ (t : ℝ) in a..b, cs p t = b - a
  · simp [z,cs]
  --> z : ¬p = 0  ⊢ ∫ (t : ℝ) in a..b, cs p t = (si p b - si p a) / (↑p * (π / 20))
  rw [eq_div_iff (by positivity),←intervalIntegral.integral_mul_const]
  --> ⊢ ∫ (x : ℝ) in a..b, cs p x * (↑p * (π / 20)) = si p b - si p a
  exact intervalIntegral.integral_eq_sub_of_hasDerivAt (fun t _ => sid p t) (by ii)
def adx (e a b : ℕ) := if e=0 then a+b else (a-b)+(b-a)
lemma csa (p q t) : cs (adx 0 p q) t=cs p t*cs q t-si p t*si q t := by simp [adx,cs,si,add_mul,cos_add]
lemma csb (p q t) : cs (adx 1 p q) t=cs p t*cs q t+si p t*si q t := by
  rcases le_total p q with h|h <;> simp [adx,cs,si,h,sub_mul,cos_sub] <;> ring
lemma cs0 (p) : HI (fun t => ind (-10) 10 t*cs p t) (if p=0 then 20 else 0) :=
  (csi (by norm_num) p).cg (fun _ => rfl) (by norm_num [si0,si1])
def nn (p : ℕ) : ℝ := if p=0 then 20 else 10
lemma cso (p q) : HI (fun t => ind (-10) 10 t*(cs p t*cs q t)) (if p=q then nn p else 0) := by
  refine (((cs0 (adx 1 p q)).add (cs0 (adx 0 p q))).mul (1/2)).cg (fun t => by rw [csa,csb]; ring) ?_
  --> ⊢ 1 / 2 * ((if adx 1 p q = 0 then 20 else 0) + if adx 0 p q = 0 then 20 else 0) = if p = q then nn p else 0
  simp only [adx,nn,if_true,one_ne_zero,if_false]; /-> ⊢ 1 / 2 * ((if p - q + (q - p) = 0 then 20 else 0) + if p + q = 0 then 20 else 0) = if p = q then if p = 0 then 20 else 10 else 0 -/ split_ifs <;> first | omega | norm_num
lemma sio (p q : ℕ) : HI (fun t => ind (-10) 10 t*((p*si p t)*(q*si q t))) (if p=q then (p:ℕ)^2*nn p else 0) := by
  refine (((cs0 (adx 1 p q)).sub (cs0 (adx 0 p q))).mul (p*q/2)).cg (fun t => by rw [csa,csb]; ring) ?_
  --> ⊢ ↑p * ↑q / 2 * ((if adx 1 p q = 0 then 20 else 0) - if adx 0 p q = 0 then 20 else 0) = if p = q then ↑p ^ 2 * nn p else 0
  simp only [adx,nn,if_true,one_ne_zero,if_false]; /-> ⊢ ↑p * ↑q / 2 * ((if p - q + (q - p) = 0 then 20 else 0) - if p + q = 0 then 20 else 0) = if p = q then ↑p ^ 2 * if p = 0 then 20 else 10 else 0 -/ split_ifs <;> first | omega | (subst_vars; push_cast; ring)
abbrev Mo := Fin 3 → ℕ
def eb (m : Mo) (x : X) := ∏ k, cs (m k) (x k)
def Nn (m : Mo) := ∏ k, nn (m k)
lemma Nnp (m) : 0< Nn m := prod_pos fun k _ => by unfold nn; /-> ⊢ 0 < if m k = 0 then 20 else 10 -/ positivity
@[fun_prop] lemma ebc (m) : Continuous (eb m) := by unfold eb; /-> ⊢ Continuous fun x => ∏ k, cs (m k) (x k) -/ fun_prop
def es (k : Fin 3) (m : Mo) (x : X) := ∏ j, if j=k then m j*si (m j) (x j) else cs (m j) (x j)
@[fun_prop] lemma esc (k m) : Continuous (es k m) := continuous_finset_prod _ fun j _ => by split_ifs <;> fun_prop
lemma ebo (m n) : HI (fun x => bx x*(eb m x*eb n x)) (if m=n then Nn m else 0) :=
  (HI.pi fun k => cso (m k) (n k)).cg (fun x => by simp only [prod_mul_distrib,bx,eb]) (by simp [prod_ite_zero,funext_iff,Nn])
lemma eso (k m n) : HI (fun x => bx x*(es k m x*es k n x)) (if m=n then (m k:ℝ)^2*Nn m else 0) := by
  have (j : Fin 3) : HI (fun t => ind (-10) 10 t*((if j=k then m j*si (m j) t else cs (m j) t)*(if j=k then n j*si (n j) t else cs (n j) t))) (if m j=n j then (if j=k then (m j:ℝ)^2 else 1)*nn (m j) else 0) := by
    by_cases h : j=k <;> simp only [h,if_true,if_false,one_mul]
    --> h : j = k
    --> ⊢ HI (fun t => ind (-10) 10 t * (↑(m k) * si (m k) t * (↑(n k) * si (n k) t))) (if m k = n k then ↑(m k) ^ 2 * nn (m k) else 0)
    exacts [sio _ _,cso _ _]
  exact (HI.pi this).cg (fun x => by simp only [prod_mul_distrib,bx,es]) (by rw [prod_ite_zero,prod_mul_distrib]; /-> ⊢ (if ∀ i ∈ univ, m i = n i then (∏ x, if x = k then ↑(m x) ^ 2 else 1) * ∏ x, nn (m x) else 0) = if m = n then ↑(m k) ^ 2 * Nn m else 0 -/ simp [funext_iff,Nn])
lemma oex {e : Mo → X → ℝ} {N : Mo → ℝ} (c : ∀ m, Continuous (e m)) (o : ∀ m n, HI (fun x => bx x*(e m x*e n x)) (if m=n then N m else 0)) {f : X → ℝ} (h : Continuous f) (T : Finset Mo) (a : Mo → ℝ) : HI (fun x => bx x*(f x-∑ m ∈ T, a m*e m x)^2) (Bi (fun x => f x*f x)-∑ m ∈ T, a m*(2*Bi (fun x => f x*e m x)-a m*N m)) := by
  refine ((bhi (h.fun_mul h)).sub (HI.sum (s:=T) fun m _ => (((bhi (h.fun_mul (c m))).mul 2).sub (HI.sum (s:=T) fun n _ => (o m n).mul (a n))).mul (a m))).cg (fun x => ?_) ?_
  --> x : X
  --> ⊢ bx x * (f x * f x) - ∑ i ∈ T, a i * (2 * (bx x * (f x * e i x)) - ∑ i_1 ∈ T, a i_1 * (bx x * (e i x * e i_1 x))) = …
  · have this (m) : ∑ n ∈ T, a n*(bx x*(e m x*e n x))=bx x*e m x*∑ n ∈ T, a n*e n x := by rw [mul_sum]; /-> ⊢ ∑ n ∈ T, a n * (bx x * (e m x * e n x)) = ∑ i ∈ T, bx x * e m x * (a i * e i x) -/ exact sum_congr rfl fun _ _ => by ring
    simp only [this]
    --> ⊢ bx x * (f x * f x) - ∑ x_1 ∈ T, a x_1 * (2 * (bx x * (f x * e x_1 x)) - bx x * e x_1 x * ∑ n ∈ T, a n * e n x) = bx x * (f x - ∑ n ∈ T, a n * e n x) ^ 2
    rw [sum_congr rfl (g:=fun m => a m*e m x*(bx x*(2*f x-∑ n ∈ T, a n*e n x))) (fun _ _ => by ring),←sum_mul]; /-> ⊢ bx x * (f x * f x) - (∑ i ∈ T, a i * e i x) * (bx x * (2 * f x - ∑ n ∈ T, a n * e n x)) = … -/ ring
  --> ⊢ (Bi fun i => f i * f i) - ∑ i ∈ T, a i * ((2 * Bi fun i_1 => f i_1 * e i i_1) - ∑ i_1 ∈ T, a i_1 * if i = i_1 then N i else 0) = (Bi fun x => f x * f x) - …
  · congr 1; /-> ⊢ ∑ i ∈ T, a i * ((2 * Bi fun i_1 => f i_1 * e i i_1) - ∑ i_1 ∈ T, a i_1 * if i = i_1 then N i else 0) = ∑ m ∈ T, a m * ((2 * Bi fun x => f x * e m x) - a m * N m) -/ exact sum_congr rfl fun m h => by simp [h]
def cf (f : X → ℝ) (m) := Bi fun x => f x*eb m x
lemma bbes {f : X → ℝ} (h : Continuous f) (T : Finset Mo) : ∑ m ∈ T, cf f m^2/Nn m≤ Bi fun x => f x*f x := by
  have := (oex ebc ebo h T fun m => cf f m/Nn m).2 ▸ integral_nonneg fun x => mul_nonneg (bxn x) (sq_nonneg _)
  --> this : 0 ≤ (Bi fun x => f x * f x) - ∑ m ∈ T, cf f m / Nn m * ((2 * Bi fun x => f x * eb m x) - cf f m / Nn m * Nn m)
  refine le_trans (sum_le_sum fun m _ => le_of_eq ?_) (sub_nonneg.1 this)
  --> m : Mo;  x✝ : m ∈ T
  --> ⊢ cf f m ^ 2 / Nn m = cf f m / Nn m * ((2 * Bi fun x => f x * eb m x) - cf f m / Nn m * Nn m)
  have := Nnp m; unfold cf; field_simp; /-> this : 0 < Nn m  ⊢ (Bi fun x => f x * eb m x) ^ 2 = (Bi fun x => f x * eb m x) ^ 2 * (2 - 1) -/ ring
lemma bibp {k f g} (h : HD k f g) (c : Continuous g) (z : ∀ x : X, x k=10 ∨ x k= -10 → f x=0) : Bi g=0 := by
  have e (x) : ∑ i : Fin 3, (if i=k then fderiv ℝ f x else 0) (Pi.single i 1)=g x := by
    rw [sum_eq_single k] <;> simp +contextual [h.eq]
  have := integral_divergence_of_hasFDerivAt_off_countable' (n:=2) (fun _ => -10) (fun _ => 10) (fun _ => by norm_num) (fun i x => if i=k then f x else 0) (fun i x => if i=k then fderiv ℝ f x else 0) ∅ (by simp) (fun i => by split_ifs; exacts [h.df.continuous.continuousOn,continuousOn_const]) (fun x _ i => by split_ifs; exacts [(h.df x).hasFDerivAt,hasFDerivAt_const _ _]) (by simp only [e]; /-> ⊢ IntegrableOn (fun x => g x) (Set.Icc (fun x => -10) fun x => 10) volume -/ exact c.integrableOn_Icc)
  --> this : ∫ (x : Fin (2 + 1) → ℝ) in Set.Icc (fun x => -10) fun x => 10, ∑ i, (if i = k then fderiv ℝ f x else 0) (Pi.single i 1) = ∑ i, ((∫ (x : Fin 2 → ℝ) in Set.Icc ((fun x => -10) ∘ i.succAbove) ((fun x => 10) ∘ i.succAbove), if i = k then f (i.insertNth 10 x) else 0) - ∫ (x : Fin 2 → ℝ) in Set.Icc ((fun x => -10) ∘ i.succAbove) ((fun x => 10) ∘ i.succAbove), if i = k then f (i.insertNth (-10) x) else 0)
  simp only [e] at this
  --> this : ∫ (x : Fin (2 + 1) → ℝ) in Set.Icc (fun x => -10) fun x => 10, g x = …
  refine this.trans (sum_eq_zero fun i _ => ?_)
  --> i : Fin (2 + 1);  x✝ : i ∈ univ
  --> ⊢ ((∫ (x : Fin 2 → ℝ) in Set.Icc ((fun x => -10) ∘ i.succAbove) ((fun x => 10) ∘ i.succAbove), if i = k then f (i.insertNth 10 x) else 0) - ∫ (x : Fin 2 → ℝ) in Set.Icc ((fun x => -10) ∘ i.succAbove) ((fun x => 10) ∘ i.succAbove), if i = k then f (i.insertNth (-10) x) else 0) = 0
  by_cases q : i=k
  --> q : i = k
  · subst q; simp [z]
  --> q : ¬i = k
  · simp [q]
lemma esd (k m) : HD k (es k m) (fun x => (m k:ℝ)^2*(π/20)*eb m x) := by
  have a (j) : HD k (fun x => x j) (fun _ => if j=k then 1 else 0) := by simpa using HD.co (k:=k) j 0
  --> a : ∀ (j : Fin 3), HD k (fun x => x j) fun x => if j = k then 1 else 0
  have b (j) : HD k (fun x => if j=k then m j*si (m j) (x j) else cs (m j) (x j)) (fun x => if j=k then (m j:ℝ)^2*(π/20)*cs (m j) (x j) else 0) := by
    split_ifs with h
    --> h : j = k  ⊢ HD k (fun x => ↑(m j) * si (m j) (x j)) fun x => ↑(m j) ^ 2 * (π / 20) * cs (m j) (x j)
    · exact (((a j).comp fun x => sid (m j) (x j)).sm _).cg fun x => by simp [h]; /-> x : X  ⊢ ↑(m k) * (cs (m k) (x k) * (↑(m k) * (π / 20))) = ↑(m k) ^ 2 * (π / 20) * cs (m k) (x k) -/ ring
    --> h : ¬j = k  ⊢ HD k (fun x => cs (m j) (x j)) fun x => 0
    · exact ((a j).comp fun x => (show DifferentiableAt ℝ (cs (m j)) (x j) by unfold cs; fun_prop).hasDerivAt).cg fun x => by simp [h]
  unfold es eb; simp only [Fin.prod_univ_three]
  --> ⊢ HD k (fun x => ((if 0 = k then ↑(m 0) * si (m 0) (x 0) else cs (m 0) (x 0)) * if 1 = k then ↑(m 1) * si (m 1) (x 1) else cs (m 1) (x 1)) * if 2 = k then ↑(m 2) * si (m 2) (x 2) else cs (m 2) (x 2)) fun x => ↑(m k) ^ 2 * (π / 20) * (cs (m 0) (x 0) * cs (m 1) (x 1) * cs (m 2) (x 2))
  exact (((b 0).mul (b 1)).mul (b 2)).cg fun x => by fin_cases k <;> simp <;> ring
lemma dbes {f d} (h : H1 f d) (k) (T : Finset Mo) : ∑ m ∈ T, (π/20)^2*(m k:ℝ)^2*(cf f m^2/Nn m)≤ Bi fun x => d k x*d k x := by
  have c := h.l.1; have c' := (h.m k).1
  --> c : Continuous f;  c' : Continuous (d k)
  have := (oex (esc k) (eso k) c' T fun m => -(π/20)*cf f m/Nn m).2 ▸ integral_nonneg fun x => mul_nonneg (bxn x) (sq_nonneg _)
  --> this : 0 ≤ (Bi fun x => d k x * d k x) - ∑ m ∈ T, -(π / 20) * cf f m / Nn m * ((2 * Bi fun x => d k x * es k m x) - -(π / 20) * cf f m / Nn m * (↑(m k) ^ 2 * Nn m))
  refine le_trans (sum_le_sum fun m _ => le_of_eq ?_) (sub_nonneg.1 this)
  --> m : Mo;  x✝ : m ∈ T
  --> ⊢ … = -(π / 20) * cf f m / Nn m * ((2 * Bi fun x => d k x * es k m x) - -(π / 20) * cf f m / Nn m * (↑(m k) ^ 2 * Nn m))
  have z := bibp ((h.d k).mul (esd k m)) (by fun_prop) (fun x hx => mul_eq_zero_of_right _ (prod_eq_zero (mem_univ k) (by rcases hx with e|e <;> simp [e,si0,si1])))
  --> z : (Bi fun x => f x * (↑(m k) ^ 2 * (π / 20) * eb m x) + es k m x * d k x) = 0
  rw [←(bhi (by fun_prop)).2] at z
  --> z : ∫ (x : X), (fun x => bx x * (f x * (↑(m k) ^ 2 * (π / 20) * eb m x) + es k m x * d k x)) x = 0
  have y := (((bhi (c.fun_mul (ebc m))).mul ((m k:ℝ)^2*(π/20))).add (bhi (c'.fun_mul (esc k m)))).2.symm.trans (Eq.trans (by congr 1; ext x; ring) z)
  --> y : ((↑(m k) ^ 2 * (π / 20) * Bi fun i => f i * eb m i) + Bi fun i => d k i * es k m i) = 0
  rw [eq_neg_of_add_eq_zero_right y]
  --> ⊢ … = -(π / 20) * cf f m / Nn m * (2 * -(↑(m k) ^ 2 * (π / 20) * Bi fun i => f i * eb m i) - …)
  have := Nnp m; unfold cf; field_simp; /-> this : 0 < Nn m  ⊢ ↑(m k) ^ 2 * (Bi fun x => f x * eb m x) ^ 2 = -(↑(m k) ^ 2 * (Bi fun x => f x * eb m x) ^ 2 * (-2 - -1)) -/ ring
lemma ebm (m n x) : eb m x*eb n x=(1/8)*∑ a ∈ range 2, ∑ b ∈ range 2, ∑ c ∈ range 2, eb ![adx a (m 0) (n 0),adx b (m 1) (n 1),adx c (m 2) (n 2)] x := by
  simp [eb,Fin.prod_univ_three,sum_range_succ,csa,csb]; ring
lemma bden {f : X → ℝ} (h : Continuous f) {ε : ℝ} (p : 0<ε) : ∃ (T : Finset Mo) (a : Mo → ℝ), ∀ x ∈ Box, |f x-∑ m ∈ T, a m*eb m x|<ε := by
  have : CompactSpace Box := isCompact_iff_compactSpace.1 isCompact_Icc
  let e (m : Mo) : C(Box,ℝ) := ⟨fun x => eb m x,by fun_prop⟩
  let S := Submodule.span ℝ (Set.range e)
  have i (m) : e m ∈ S := Submodule.subset_span ⟨m,rfl⟩
  have mu : S*S≤ S := by
    rw [Submodule.span_mul_span,Submodule.span_le]
    --> ⊢ Set.range e * Set.range e ⊆ ↑S
    rintro _ ⟨_,⟨m,rfl⟩,_,⟨n,rfl⟩,rfl⟩
    --> m n : Mo  ⊢ (fun x1 x2 => x1 * x2) (e m) (e n) ∈ ↑S
    have : e m*e n=(1/8:ℝ)•∑ a ∈ range 2, ∑ b ∈ range 2, ∑ c ∈ range 2, e ![adx a (m 0) (n 0),adx b (m 1) (n 1),adx c (m 2) (n 2)] := by ext x; /-> x : ↑Box  ⊢ (e m * e n) x = ((1 / 8) • …) x -/ simp [e,ebm]
    show e m*e n ∈ S
    rw [this]; /-> ⊢ (1 / 8) • ∑ a ∈ range 2, ∑ b ∈ range 2, ∑ c ∈ range 2, e ![adx a (m 0) (n 0), adx b (m 1) (n 1), adx c (m 2) (n 2)] ∈ S -/ exact S.smul_mem _ (sum_mem fun _ _ => sum_mem fun _ _ => sum_mem fun _ _ => i _)
  let A := S.toSubalgebra (by convert i 0; ext x; simp [e,eb,cs]) fun x y a b => mu (Submodule.mul_mem_mul a b)
  obtain ⟨g,hg⟩ := ContinuousMap.exists_mem_subalgebra_near_continuous_of_separatesPoints A (by
    --> ⊢ A.SeparatesPoints
    intro x y n
    --> x y : ↑Box;  n : x ≠ y  ⊢ ∃ f ∈ (fun f => ⇑f) '' ↑A, f x ≠ f y
    obtain ⟨k,hk⟩ := Function.ne_iff.1 (Subtype.coe_ne_coe.2 n)
    --> k : Fin 3;  hk : ↑x k ≠ ↑y k
    refine ⟨_,⟨e (Pi.single k 1),i _,rfl⟩,fun q => hk ?_⟩
    --> q : (fun f => ⇑f) (e (Pi.single k 1)) x = (fun f => ⇑f) (e (Pi.single k 1)) y  ⊢ ↑x k = ↑y k
    have u (x : Box) : e (Pi.single k 1) x=cos (π/20*(x.1 k+10)) := by fin_cases k <;> simp [e,eb,cs,Fin.prod_univ_three]
    have v (x : Box) : π/20*(x.1 k+10) ∈ Set.Icc 0 π := by
      have a : -10≤ x.1 k := x.2.1 k
      have b : x.1 k≤10 := x.2.2 k
      constructor <;> nlinarith [pi_pos]
    simp only [u] at q
    --> q : cos (π / 20 * (↑x k + 10)) = cos (π / 20 * (↑y k + 10))
    simpa using injOn_cos (v x) (v y) q) (fun x => f x) (by fun_prop) ε p
  --> g : ↥A;  hg : ∀ (x : ↑Box), ‖↑g x - f ↑x‖ < ε
  obtain ⟨a,ha⟩ := Finsupp.mem_span_range_iff_exists_finsupp.1 (show g.1 ∈ S from g.2)
  --> a : Mo →₀ ℝ;  ha : (a.sum fun i a => a • e i) = ↑g
  refine ⟨a.support,a,fun x hx => ?_⟩
  --> x : X;  hx : x ∈ Box  ⊢ |f x - ∑ m ∈ a.support, a m * eb m x| < ε
  have := hg ⟨x,hx⟩
  --> this : ‖↑g ⟨x, hx⟩ - f ↑⟨x, hx⟩‖ < ε
  rw [←ha] at this; rw [abs_sub_comm]; /-> this : ‖(a.sum fun i a => a • e i) ⟨x, hx⟩ - f ↑⟨x, hx⟩‖ < ε  ⊢ |∑ m ∈ a.support, a m * eb m x - f x| < ε -/ simpa [Finsupp.sum,e] using this
lemma bpar {f : X → ℝ} (h : Continuous f) {C} (b : ∀ T : Finset Mo, ∑ m ∈ T, cf f m^2/Nn m≤ C) : Bi (fun x => f x*f x)≤ C := by
  have t : Tendsto (fun ε : ℝ => C+ε^2*Bi fun _ => 1) (𝓝[>] 0) (𝓝 C) := (Continuous.tendsto' (by fun_prop) _ _ (by simp)).mono_left nhdsWithin_le_nhds
  --> t : Tendsto (fun ε => C + ε ^ 2 * Bi fun x => 1) (𝓝[>] 0) (𝓝 C)
  refine ge_of_tendsto t (eventually_nhdsWithin_of_forall fun ε p => ?_)
  --> ε : ℝ;  p : ε ∈ Set.Ioi 0  ⊢ (Bi fun x => f x * f x) ≤ C + ε ^ 2 * Bi fun x => 1
  obtain ⟨T,a,q⟩ := bden h p
  --> T : Finset Mo;  a : Mo → ℝ;  q : ∀ x ∈ Box, |f x - ∑ m ∈ T, a m * eb m x| < ε
  have u := (oex ebc ebo h T a).le ((bhi (continuous_const (y:=1))).mul (ε^2)) fun x => by
    --> x : X  ⊢ bx x * (f x - ∑ m ∈ T, a m * eb m x) ^ 2 ≤ ε ^ 2 * (bx x * 1)
    rw [bxe]; split_ifs with i
    --> i : ∀ (k : Fin 3), -10 < x k ∧ x k ≤ 10  ⊢ 1 * (f x - ∑ m ∈ T, a m * eb m x) ^ 2 ≤ ε ^ 2 * (1 * 1)
    · have := abs_lt.1 (q x ⟨fun k => (i k).1.le,fun k => (i k).2⟩); /-> this : -ε < f x - ∑ m ∈ T, a m * eb m x ∧ f x - ∑ m ∈ T, a m * eb m x < ε -/ nlinarith [this.1,this.2]
    --> i : ¬∀ (k : Fin 3), -10 < x k ∧ x k ≤ 10  ⊢ 0 * (f x - ∑ m ∈ T, a m * eb m x) ^ 2 ≤ ε ^ 2 * (0 * 1)
    · simp
  --> u : (Bi fun x => f x * f x) - ∑ m ∈ T, a m * ((2 * Bi fun x => f x * eb m x) - a m * Nn m) ≤ ε ^ 2 * Bi fun x => 1
  have : ∑ m ∈ T, a m*(2*cf f m-a m*Nn m)≤ C := (sum_le_sum fun m _ => by rw [le_div_iff₀ (Nnp m)]; nlinarith [sq_nonneg (cf f m-a m*Nn m)]).trans (b T)
  unfold cf at this; /-> this : ∑ m ∈ T, a m * ((2 * Bi fun x => f x * eb m x) - a m * Nn m) ≤ C -/ linarith
lemma ble {f} (h : L2 f) : Bi (fun x => f x*f x)≤ ip f f := (bhi (h.1.fun_mul h.1)).le (h.hi h) fun x => by
  --> ⊢ bx x * (f x * f x) ≤ f x * f x
  rw [bxe]; /-> ⊢ (if ∀ (k : Fin 3), -10 < x k ∧ x k ≤ 10 then 1 else 0) * (f x * f x) ≤ f x * f x -/ split_ifs <;> simp [mul_self_nonneg]
lemma neu {f d} (h : H1 f d) (S : Finset Mo) {R : ℝ} (p : 0< R) (s : ∀ m ∉ S, R≤∑ k, (m k:ℝ)^2) : (π/20)^2*(R*Bi (fun x => f x*f x)-∑ m ∈ S, (R-∑ k, (m k:ℝ)^2)*(cf f m^2/Nn m))≤ kn d d := by
  rw [←le_div_iff₀' (by positivity),sub_le_iff_le_add,←le_div_iff₀' p]
  --> ⊢ (Bi fun x => f x * f x) ≤ (kn d d / (π / 20) ^ 2 + ∑ m ∈ S, (R - ∑ k, ↑(m k) ^ 2) * (cf f m ^ 2 / Nn m)) / R
  have n (m) : 0≤ cf f m^2/Nn m := div_nonneg (sq_nonneg _) (Nnp m).le
  refine bpar h.l.1 fun T => (sum_le_sum_of_subset_of_nonneg (subset_union_left (s₂:=S)) fun m _ _ => n m).trans ?_
  --> T : Finset Mo  ⊢ ∑ i ∈ T ∪ S, cf f i ^ 2 / Nn i ≤ …
  rw [le_div_iff₀' p,←sub_le_iff_le_add,le_div_iff₀' (by positivity)]
  --> ⊢ (π / 20) ^ 2 * (R * ∑ i ∈ T ∪ S, cf f i ^ 2 / Nn i - …) ≤ kn d d
  refine le_trans ?_ (sum_le_sum fun k _ => (dbes h k (T∪S)).trans (ble (h.m k)))
  --> ⊢ … ≤ ∑ i, ∑ m ∈ T ∪ S, (π / 20) ^ 2 * ↑(m i) ^ 2 * (cf f m ^ 2 / Nn m)
  rw [sum_comm]; simp only [mul_assoc,←mul_sum,←sum_mul]
  --> ⊢ … ≤ (π / 20) ^ 2 * ∑ i ∈ T ∪ S, (∑ i_1, ↑(i i_1) ^ 2) * (cf f i ^ 2 / Nn i)
  refine mul_le_mul_of_nonneg_left ?_ (sq_nonneg _)
  --> ⊢ R * ∑ i ∈ T ∪ S, cf f i ^ 2 / Nn i - … ≤ …
  have := sum_le_sum_of_subset_of_nonneg (subset_union_right (s₁:=T) (s₂:=S)) fun m _ q => mul_nonneg (sub_nonneg.2 (s m q)) (n m)
  --> this : ∑ i ∈ S, (∑ k, ↑(i k) ^ 2 - R) * (cf f i ^ 2 / Nn i) ≤ ∑ i ∈ T ∪ S, (∑ k, ↑(i k) ^ 2 - R) * (cf f i ^ 2 / Nn i)
  simp only [sub_mul,sum_sub_distrib,←mul_sum] at this ⊢; /-> this : ∑ x ∈ S, (∑ k, ↑(x k) ^ 2) * (cf f x ^ 2 / Nn x) - R * ∑ i ∈ S, cf f i ^ 2 / Nn i ≤ ∑ x ∈ T ∪ S, (∑ k, ↑(x k) ^ 2) * (cf f x ^ 2 / Nn x) - R * ∑ i ∈ T ∪ S, cf f i ^ 2 / Nn i  ⊢ R * ∑ i ∈ T ∪ S, cf f i ^ 2 / Nn i - (R * ∑ i ∈ S, cf f i ^ 2 / Nn i - ∑ x ∈ S, (∑ k, ↑(x k) ^ 2) * (cf f x ^ 2 / Nn x)) ≤ … -/ linarith

end
noncomputable section
open MeasureTheory Finset Real Filter Topology
set_option maxHeartbeats 1000000
open Numerics
lemma r3 (f : ℕ → ℝ) : ∑ k ∈ range 3, f k=∑ k : Fin 3, f k := sum_range _
def Nu (n : ℕ) : X := fun k => nu n k
def rf (g : ℕ) (x : X) : X := fun k => sg k g*x k
lemma sgc (l g) : sg l g=1 ∨ sg l g= -1 := by unfold sg; split_ifs <;> simp
lemma sgs (l g) : sg l g*sg l g=1 := by rcases sgc l g with h|h <;> simp [h]
@[simp] lemma rff (g x) : rf g (rf g x)=x := by ext k; /-> k : Fin 3  ⊢ rf g (rf g x) k = x k -/ simp [rf,←mul_assoc,sgs]
@[fun_prop] lemma rfc (g) : Continuous (rf g) := by unfold rf; /-> ⊢ Continuous fun x k => sg (↑k) g * x k -/ fun_prop
lemma rfp (g) : MeasurePreserving (rf g) := volume_preserving_pi (f:=fun (k : Fin 3) (t:ℝ) => sg k g*t) fun k => by
  --> ⊢ MeasurePreserving (fun t => sg (↑k) g * t) volume volume
  rcases sgc k g with h|h <;> simp only [h,one_mul,neg_mul]
  --> h : sg (↑k) g = 1  ⊢ MeasurePreserving (fun t => t) volume volume
  exacts [.id _,Measure.measurePreserving_neg _]
def rfe (g : ℕ) : X ≃ᵐ X := .ofInvolutive (rf g) (rff g) (rfc g).measurable
lemma rfi (g) (f : X → ℝ) : ∫ x, f (rf g x)=∫ x, f x := (rfp g).integral_comp' (f:=rfe g) f
lemma rfd (g x y) : d2 (rf g x) (rf g y)=d2 x y := sum_congr rfl fun k _ => by unfold rf; /-> ⊢ (sg (↑k) g * x k - sg (↑k) g * y k) ^ 2 = (x k - y k) ^ 2 -/ linear_combination (x k-y k)^2*sgs k g
lemma rfV {g} (h : g<4) (F : ℝ → ℝ) (x) : ∑ n ∈ range 6, F (d2 (rf g x) (Nu n))=∑ n ∈ range 6, F (d2 x (Nu n)) := by
  have e (A) : d2 (rf g x) A=d2 x (rf g A) := by rw [←rfd g,rff]
  simp only [e]
  --> ⊢ ∑ x_1 ∈ range 6, F (d2 x (rf g (Nu x_1))) = ∑ n ∈ range 6, F (d2 x (Nu n))
  interval_cases g <;> simp [sum_range_succ,d2,Fin.sum_univ_three,rf,sg,Nu,nu] <;> ring
def Vs (x : X) := ∑ n ∈ range 6, vs 20000000 (d2 x (Nu n))
lemma Vsb : BC Vs := BC.rs fun _ _ => vsb (by norm_num) _
lemma F0e (x) : F0 x=Fb 0 x := by
  unfold F0; split_ifs with h
  --> h : x < 123e-7  ⊢ boys 0 x = Fb 0 x
  · rfl
  --> h : ¬x < 123e-7  ⊢ rp * erf √x / √x = Fb 0 x
  have p : 0< x := by linarith
  have := Fbs 0 1 √x
  --> this : ∫ (t : ℝ) in 0..√x, t ^ (2 * 0) * rexp (-1 * t ^ 2) = √x ^ (2 * 0 + 1) * Fb 0 (1 * √x ^ 2)
  simp [sq_sqrt p.le] at this
  --> this : ∫ (t : ℝ) in 0..√x, rexp (-t ^ 2) = √x * Fb 0 x
  rw [Numerics.erf,rp,this]; /-> ⊢ √π / 2 * (2 / √π * (√x * Fb 0 x)) / √x = Fb 0 x -/ field_simp
lemma VSe (s) : VS s=vs 20000000 s := by simp [VS,vsF,F0e]
lemma cell (g : ℕ → ℝ) {t} (a : g 0≤ t) (n) (b : t< g n) : ∃ i< n, g i≤ t ∧ t≤ g (i+1) := by
  induction n with
  | zero => linarith
  | succ n ih =>
    by_cases h : t< g n
    · obtain ⟨i,p,q⟩ := ih h; exact ⟨i,by omega,q⟩
    · exact ⟨n,by omega,by linarith,b.le⟩
lemma mxd (t : ℝ) : HasDerivAt (fun t : ℝ => max t 0^2) (2*max t 0) t := …  -- left out, as it's proved elsewhere
def Ww (x : X) := ∑ n ∈ range 6, fw (d2 x (Nu n))
lemma nsep {n m} (a : n<6) (b : m<6) (c : n≠m) : 4.8≤ d2 (Nu n) (Nu m) := by
  have p := sq_sqrt (show (0:ℝ)≤2 by norm_num)
  --> p : √2 ^ 2 = 2
  have q := sq_sqrt (show (0:ℝ)≤3 by norm_num)
  --> q : √3 ^ 2 = 3
  have r : √2^2*√3^2=6 := by norm_num
  interval_cases n <;> interval_cases m <;> first | omega | (simp [d2,Fin.sum_univ_three,Nu,nu]; linarith)
lemma nub (n k) : -10≤ nu n k ∧ nu n k≤10 := by
  have p : √2≤2 := sqrt_le_iff.2 (by norm_num)
  have q : √3≤2 := sqrt_le_iff.2 (by norm_num)
  unfold nu; /-> ⊢ (-10 ≤ if k = 0 then (if n % 3 = 0 then 0.898 else -0.449) * √2 else if k = 1 then (if n % 3 = 0 then 0 else if n % 3 = 1 then 0.449 else -0.449) * (√2 * √3) else (if n < 3 then 0.635 else -0.635) * √3) ∧ (if k = 0 then (if n % 3 = 0 then 0.898 else -0.449) * √2 else if k = 1 then (if n % 3 = 0 then 0 else if n % 3 = 1 then 0.449 else -0.449) * (√2 * √3) else (if n < 3 then 0.635 else -0.635) * √3) ≤ 10 -/ split_ifs <;> constructor <;> nlinarith [sqrt_nonneg 2,sqrt_nonneg 3]
variable [Fact Facts]
lemma fab {i} (h : i< nF) : 0.839≤ fa i ∧ 0≤ fb i := f4.2.2.2.2.2.2 i h
lemma fgn (s) : 0≤ fg s := snn fun i h => mul_nonneg (fab h).2 (sq_nonneg _)
lemma fhn (s) : 0≤ fh s := snn fun i h => by obtain ⟨a,b⟩ := fab h; /-> a : 0.839 ≤ fa i;  b : 0 ≤ fb i  ⊢ 0 ≤ 2 * fb i * fa i * max (1 - fa i * s) 0 -/ positivity
lemma fga {s t} (l : s≤ t) : fg t≤ fg s := sle fun i h => by obtain ⟨a,b⟩ := fab h; /-> a : 0.839 ≤ fa i;  b : 0 ≤ fb i  ⊢ fb i * max (1 - fa i * t) 0 ^ 2 ≤ fb i * max (1 - fa i * s) 0 ^ 2 -/ gcongr
lemma fha {s t} (l : s≤ t) : fh t≤ fh s := sle fun i h => by obtain ⟨a,b⟩ := fab h; /-> a : 0.839 ≤ fa i;  b : 0 ≤ fb i  ⊢ 2 * fb i * fa i * max (1 - fa i * t) 0 ≤ 2 * fb i * fa i * max (1 - fa i * s) 0 -/ gcongr
lemma fwa {s t} (p : 0≤ s) (l : s≤ t) : fw t≤ fw s := by have := f4.2.2.2.1; unfold fw; /-> this : 0 ≤ cw  ⊢ min cap (1 / √(max t 1e-4) + cw / (1 + t ^ 3)) ≤ min cap (1 / √(max s 1e-4) + cw / (1 + s ^ 3)) -/ gcongr
lemma fgz {s} (l : 1.2≤ s) : fg s=0 ∧ fh s=0 := by
  constructor <;> refine sum_eq_zero fun i h => ?_ <;> rw [max_eq_right (by nlinarith [(fab (mem_range.1 h)).1])] <;> simp
lemma fpt {s} (p : 0≤ s) : vs 20000000 s-3*fg s+2*s*fh s+2/th*s*fg s^2≤ fw s := by
  obtain ⟨a,_,b,c,d,e,_⟩ := f4
  --> a : 0 < th;  left✝ : th < 0.9;  b : 1 ≤ cap;  c : 0 ≤ cw;  d : fs 0 = 0;  e : 1.2 ≤ fs nS
  --> right✝ : ∀ i < nF, 0.839 ≤ fa i ∧ 0 ≤ fb i
  by_cases l : 1.2≤ s
  --> l : 1.2 ≤ s
  · have q := vsl (m:=20000000) (s:=s) (by norm_num) (by linarith)
    --> q : vs 20000000 s ≤ 1 / √s
    have r : 1/√s≤1 := div_le_one_of_le₀ (one_le_sqrt.2 (by linarith)) (sqrt_nonneg _)
    have : 0≤ cw/(1+s^3) := by positivity
    rw [(fgz l).1,(fgz l).2,fw,max_eq_left (by linarith)]; /-> ⊢ vs 20000000 s - 3 * 0 + 2 * s * 0 + 2 / th * s * 0 ^ 2 ≤ min cap (1 / √s + cw / (1 + s ^ 3)) -/ apply le_min <;> linarith
  --> l : ¬1.2 ≤ s
  obtain ⟨i,h,u,v⟩ := cell fs (t:=s) (by linarith) nS (by linarith)
  --> i : ℕ;  h : i < nS;  u : fs i ≤ s;  v : s ≤ fs (i + 1)
  refine le_trans ?_ ((f5 i h).2.trans (fwa p v))
  --> ⊢ … ≤ VS (fs i) - 3 * fg (fs (i + 1)) + 2 * fs (i + 1) * fh (fs i) + 2 / th * fs (i + 1) * fg (fs i) ^ 2
  have := fgn s; have := fhn s; have := p.trans v
  --> this✝¹ : 0 ≤ fg s;  this✝ : 0 ≤ fh s;  this : 0 ≤ fs (i + 1)
  rw [VSe]; gcongr
  --> ⊢ vs 20000000 s ≤ vs 20000000 (fs i)
  exacts [vsa (by norm_num) u,fga v,fha u,fga u]
lemma fdis (x) {n m} (a : n<6) (b : m<6) (c : n≠m) : fg (d2 x (Nu n))=0 ∨ fg (d2 x (Nu m))=0 := by
  have u := nsep a b c
  --> u : 4.8 ≤ d2 (Nu n) (Nu m)
  have : d2 (Nu n) (Nu m)≤2*(d2 x (Nu n)+d2 x (Nu m)) := by
    unfold d2; rw [←sum_add_distrib,mul_sum]; /-> ⊢ ∑ k, (Nu n k - Nu m k) ^ 2 ≤ ∑ i, 2 * ((x i - Nu n i) ^ 2 + (x i - Nu m i) ^ 2) -/ exact sum_le_sum fun k _ => by nlinarith [sq_nonneg (2*x k-Nu n k-Nu m k)]
  by_cases h : 1.2≤ d2 x (Nu n)
  --> h : 1.2 ≤ d2 x (Nu n)
  exacts [.inl (fgz h).1,.inr (fgz (by linarith)).1]
lemma fld {f d G v} (h : H1 f d) (g : HI G v) (l : ∀ x, G x≤(0.604-Ww x)*(f x*f x)) : v≤ th/2*kn d d+0.604*ip f f-ip (fun x => Vs x*f x) f := by
  have r (n) := radial h (Nu n) (p:=fg) (q:=fun s => -fh s) (fun s _ => by
    --> n : ℕ;  s : ℝ;  x✝ : 0 ≤ s  ⊢ HasDerivAt fg (-fh s) s
    unfold fg fh; rw [←sum_neg_distrib]
    --> ⊢ HasDerivAt (fun s => ∑ i ∈ range nF, fb i * max (1 - fa i * s) 0 ^ 2) (∑ x ∈ range nF, -(2 * fb x * fa x * max (1 - fa x * s) 0)) s
    exact HasDerivAt.fun_sum fun i _ => (((mxd _).comp s (((hasDerivAt_id' s).const_mul (fa i)).const_sub 1)).const_mul (fb i)).congr_deriv (by ring)) (by unfold fh; fun_prop) (3*fg 0+3*fh 0) (fun s p => by
    --> n : ℕ;  s : ℝ;  p : 0 ≤ s  ⊢ (1 + s) * |fg s| + 2 * s * |(-fh s)| ≤ 3 * fg 0 + 3 * fh 0
    rw [abs_neg,abs_of_nonneg (fgn s),abs_of_nonneg (fhn s)]
    --> ⊢ (1 + s) * fg s + 2 * s * fh s ≤ 3 * fg 0 + 3 * fh 0
    by_cases l : 1.2≤ s
    --> l : 1.2 ≤ s
    · rw [(fgz l).1,(fgz l).2]; /-> ⊢ (1 + s) * 0 + 2 * s * 0 ≤ 3 * fg 0 + 3 * fh 0 -/ linarith [fgn 0,fhn 0]
    --> l : ¬1.2 ≤ s
    · nlinarith [fgn s,fhn s,fga p,fha p])
  --> r : ∀ (n : ℕ), HI (fun x => (3 * fg (d2 x (Nu n)) + 2 * d2 x (Nu n) * -fh (d2 x (Nu n))) * (f x * f x) + 2 * f x * ∑ k, fg (d2 x (Nu n)) * (x k - Nu n k) * d k x) 0
  have := (g.sub (HI.rs (n:=6) fun n _ => r n)).le ((((h.hi h).mul (th/2)).add ((h.l.hi h.l).mul 0.604)).sub ((Vsb.mul h.l).hi h.l)) fun x => by
    --> x : X
    --> ⊢ G x - ∑ i ∈ range 6, ((3 * fg (d2 x (Nu i)) + 2 * d2 x (Nu i) * -fh (d2 x (Nu i))) * (f x * f x) + 2 * f x * ∑ k, fg (d2 x (Nu i)) * (x k - Nu i k) * d k x) ≤ th / 2 * ∑ k, d k x * d k x + 0.604 * (f x * f x) - Vs x * f x * f x
    have a := csq (half_pos f4.1) (f x) (fun k => ∑ n ∈ range 6, fg (d2 x (Nu n))*(x k-Nu n k)) (d · x)
    --> a : 2 * f x * ∑ k, (∑ n ∈ range 6, fg (d2 x (Nu n)) * (x k - Nu n k)) * d k x ≥ -(th / 2 * ∑ k, d k x * d k x) - (∑ k, (∑ n ∈ range 6, fg (d2 x (Nu n)) * (x k - Nu n k)) ^ 2) / (th / 2) * (f x * f x)
    have b : ∑ k, (∑ n ∈ range 6, fg (d2 x (Nu n))*(x k-Nu n k))^2=∑ n ∈ range 6, d2 x (Nu n)*fg (d2 x (Nu n))^2 := by
      trans ∑ k, ∑ n ∈ range 6, (x k-Nu n k)^2*fg (d2 x (Nu n))^2
      --> ⊢ … = ∑ k, ∑ n ∈ range 6, (x k - Nu n k) ^ 2 * fg (d2 x (Nu n)) ^ 2
      · refine sum_congr rfl fun k _ => ?_
        --> k : Fin 3;  x✝ : k ∈ univ
        --> ⊢ (∑ n ∈ range 6, fg (d2 x (Nu n)) * (x k - Nu n k)) ^ 2 = ∑ n ∈ range 6, (x k - Nu n k) ^ 2 * fg (d2 x (Nu n)) ^ 2
        rw [sq,sum_mul_sum]; refine sc fun n p => ?_
        --> n : ℕ;  p : n < 6
        --> ⊢ ∑ j ∈ range 6, fg (d2 x (Nu n)) * (x k - Nu n k) * (fg (d2 x (Nu j)) * (x k - Nu j k)) = …
        rw [sum_eq_single_of_mem n (mem_range.2 p)]; /-> ⊢ fg (d2 x (Nu n)) * (x k - Nu n k) * (fg (d2 x (Nu n)) * (x k - Nu n k)) = … -/ ring
        --> ⊢ ∀ b ∈ range 6, b ≠ n → fg (d2 x (Nu n)) * (x k - Nu n k) * (fg (d2 x (Nu b)) * (x k - Nu b k)) = 0
        intro m q e; /-> m : ℕ;  q : m ∈ range 6;  e : m ≠ n  ⊢ fg (d2 x (Nu n)) * (x k - Nu n k) * (fg (d2 x (Nu m)) * (x k - Nu m k)) = 0 -/ rcases fdis x (mem_range.1 q) p e with z|z <;> simp [z]
      --> ⊢ ∑ k, ∑ n ∈ range 6, (x k - Nu n k) ^ 2 * fg (d2 x (Nu n)) ^ 2 = …
      · rw [sum_comm]; simp only [←sum_mul]; /-> ⊢ ∑ x_1 ∈ range 6, (∑ i, (x i - Nu x_1 i) ^ 2) * fg (d2 x (Nu x_1)) ^ 2 = … -/ rfl
    have c := mul_le_mul_of_nonneg_right (sle (n:=6) fun n _ => fpt (d2n x (Nu n))) (mul_self_nonneg (f x))
    --> c : (∑ i ∈ range 6, (vs 20000000 (d2 x (Nu i)) - 3 * fg (d2 x (Nu i)) + 2 * d2 x (Nu i) * fh (d2 x (Nu i)) + 2 / th * d2 x (Nu i) * fg (d2 x (Nu i)) ^ 2)) * (f x * f x) ≤ (∑ i ∈ range 6, fw (d2 x (Nu i))) * (f x * f x)
    have l := l x
    --> l : G x ≤ (0.604 - Ww x) * (f x * f x)
    rw [b] at a
    --> a : … ≥ -(th / 2 * ∑ k, d k x * d k x) - (∑ n ∈ range 6, d2 x (Nu n) * fg (d2 x (Nu n)) ^ 2) / (th / 2) * (f x * f x)
    simp only [Ww,Vs,sum_range_succ,sum_range_zero,Fin.sum_univ_three] at a c l ⊢
    --> l : G x ≤ (0.604 - (0 + fw (d2 x (Nu 0)) + fw (d2 x (Nu 1)) + fw (d2 x (Nu 2)) + fw (d2 x (Nu 3)) + fw (d2 x (Nu 4)) + fw (d2 x (Nu 5)))) * (f x * f x)
    --> ⊢ (long)
    linear_combination a.le+c+l
  --> this : v - ∑ i ∈ range 6, 0 ≤ th / 2 * kn d d + 0.604 * ip f f - ip (fun x => Vs x * f x) f
  simpa using this
lemma cel1 {k} (h : k<3) {t : ℝ} (p : k≠0 → 0≤ t) : ∃ i< nC k, (∀ n, ds k i n≤(t-nu n k)^2) ∧ (10≤ t → i+1=nC k) ∧ (t≤ -10 → i=0) := by
  obtain ⟨a,b,c,_⟩ := f6 k h
  --> a : 0 < nC k;  b : gr k 0 = if k = 0 then -10 else 0;  c : gr k (nC k) = 10
  --> right✝ : ∀ i < nC k, gr k i ≤ gr k (i + 1)
  have u (i n) (l : gr k i≤ t ∨ gr k i≤ nu n k) (r : t≤ gr k (i+1) ∨ nu n k≤ gr k (i+1)) : ds k i n≤(t-nu n k)^2 := by
    rw [←sq_abs]; /-> ⊢ ds k i n ≤ |t - nu n k| ^ 2 -/ exact pow_le_pow_left₀ (le_max_left _ _) (by grind) 2
  by_cases l : t≤ -10
  --> l : t ≤ -10
  · have : k=0 := by by_contra z; /-> z : ¬k = 0  ⊢ False -/ linarith [p z]
    rw [if_pos this] at b
    --> b : gr k 0 = -10
    exact ⟨0,a,fun n => u _ _ (.inr (b ▸ (nub n k).1)) (.inl (by linarith [(f6 k h).2.2.2 0 a])),fun _ => by linarith,fun _ => rfl⟩
  --> l : ¬t ≤ -10
  by_cases r : 10≤ t
  --> r : 10 ≤ t
  · obtain ⟨i,e⟩ := Nat.exists_eq_add_one.2 a
    --> i : ℕ;  e : nC k = i + 1
    rw [e] at c
    --> c : gr k (i + 1) = 10
    exact ⟨i,by omega,fun n => u _ _ (.inl (by linarith [(f6 k h).2.2.2 i (by omega)])) (.inr (c ▸ (nub n k).2)),fun _ => e.symm,fun z => (l z).elim⟩
  --> r : ¬10 ≤ t
  obtain ⟨i,e,v,w⟩ := cell (gr k) (t:=t) (by rw [b]; split_ifs with z; linarith; exact p z) (nC k) (by linarith)
  --> i : ℕ;  e : i < nC k;  v : gr k i ≤ t;  w : t ≤ gr k (i + 1)
  exact ⟨i,e,fun n => u _ _ (.inl v) (.inl w),fun z => (r z).elim,fun z => (l z).elim⟩
def fo (k : ℕ) (t : ℝ) := if k=0 then t else |t|
lemma Wle {x : X} {i j k} (a : ∀ n, ds 0 i n≤(fo 0 (x 0)-nu n 0)^2) (b : ∀ n, ds 1 j n≤(fo 1 (x 1)-nu n 1)^2) (c : ∀ n, ds 2 k n≤(fo 2 (x 2)-nu n 2)^2) : Ww x≤ Wc i j k := by
  obtain ⟨g,h,e⟩ : ∃ g<4, ∀ k : Fin 3, rf g x k=fo k (x k) := by
    rcases abs_choice (x 1) with p|p <;> rcases abs_choice (x 2) with q|q <;> [use 0;use 2;use 1;use 3] <;> simp [Fin.forall_fin_succ,rf,sg,fo,p,q]
  rw [Ww,←rfV h]
  --> ⊢ ∑ n ∈ range 6, fw (d2 (rf g x) (Nu n)) ≤ Wc i j k
  refine sle fun n _ => fwa (by unfold ds; positivity) ?_
  --> n : ℕ;  x✝ : n < 6  ⊢ ds 0 i n + ds 1 j n + ds 2 k n ≤ d2 (rf g x) (Nu n)
  simp only [d2,e,Fin.sum_univ_three]; /-> ⊢ ds 0 i n + ds 1 j n + ds 2 k n ≤ (fo (↑0) (x 0) - Nu n 0) ^ 2 + (fo (↑1) (x 1) - Nu n 1) ^ 2 + (fo (↑2) (x 2) - Nu n 2) ^ 2 -/ exact add_le_add (add_le_add (a n) (b n)) (c n)
lemma Wout {x : X} (h : ¬∀ k, -10< x k ∧ x k≤10) : Ww x≤0.604 := by
  have u (k : Fin 3) := cel1 k.2 (t:=fo k (x k)) (fun h => by rw [fo,if_neg h]; /-> k : Fin 3;  h : ↑k ≠ 0  ⊢ 0 ≤ |x k| -/ exact abs_nonneg _)
  --> u : ∀ (k : Fin 3), ∃ i < nC ↑k, (∀ (n : ℕ), ds (↑k) i n ≤ (fo (↑k) (x k) - nu n ↑k) ^ 2) ∧ (10 ≤ fo (↑k) (x k) → i + 1 = nC ↑k) ∧ (fo (↑k) (x k) ≤ -10 → i = 0)
  obtain ⟨i,a,a1,a2,a3⟩ := u 0
  --> i : ℕ;  a : i < nC ↑0;  a1 : ∀ (n : ℕ), ds (↑0) i n ≤ (fo (↑0) (x 0) - nu n ↑0) ^ 2
  --> a2 : 10 ≤ fo (↑0) (x 0) → i + 1 = nC ↑0;  a3 : fo (↑0) (x 0) ≤ -10 → i = 0
  obtain ⟨j,b,b1,b2,_⟩ := u 1
  --> j : ℕ;  b : j < nC ↑1;  b1 : ∀ (n : ℕ), ds (↑1) j n ≤ (fo (↑1) (x 1) - nu n ↑1) ^ 2
  --> b2 : 10 ≤ fo (↑1) (x 1) → j + 1 = nC ↑1;  right✝ : fo (↑1) (x 1) ≤ -10 → j = 0
  obtain ⟨k,c,c1,c2,_⟩ := u 2
  --> k : ℕ;  c : k < nC ↑2;  c1 : ∀ (n : ℕ), ds (↑2) k n ≤ (fo (↑2) (x 2) - nu n ↑2) ^ 2
  --> c2 : 10 ≤ fo (↑2) (x 2) → k + 1 = nC ↑2;  right✝ : fo (↑2) (x 2) ≤ -10 → k = 0
  refine (Wle a1 b1 c1).trans ((f7 i a j b k c).2.resolve_left fun z => h ?_)
  --> z : 0 < i ∧ i + 1 < nC 0 ∧ j + 1 < nC 1 ∧ k + 1 < nC 2  ⊢ ∀ (k : Fin 3), -10 < x k ∧ x k ≤ 10
  clear u h a1 b1 c1
  simp [fo] at a2 a3 b2 c2
  --> a2 : 10 ≤ x 0 → i + 1 = nC 0;  a3 : x 0 ≤ -10 → i = 0;  b2 : 10 ≤ |x 1| → j + 1 = nC 1
  --> c2 : 10 ≤ |x 2| → k + 1 = nC 2
  have A : |x 1|<10 := by by_contra q; have := b2 (not_lt.1 q); /-> q : ¬|x 1| < 10;  this : j + 1 = nC 1  ⊢ False -/ omega
  have B : |x 2|<10 := by by_contra q; have := c2 (not_lt.1 q); /-> q : ¬|x 2| < 10;  this : k + 1 = nC 2  ⊢ False -/ omega
  have C : x 0<10 := by by_contra q; have := a2 (not_lt.1 q); /-> q : ¬x 0 < 10;  this : i + 1 = nC 0  ⊢ False -/ omega
  have D : -10< x 0 := by by_contra q; have := a3 (not_lt.1 q); /-> q : ¬-10 < x 0;  this : i = 0  ⊢ False -/ omega
  rw [abs_lt] at A B
  --> A : -10 < x 1 ∧ x 1 < 10;  B : -10 < x 2 ∧ x 2 < 10
  intro k; fin_cases k; /-> ⊢ -10 < x ((fun i => i) ⟨0, ⋯⟩) ∧ x ((fun i => i) ⟨0, ⋯⟩) ≤ 10 -/ exacts [⟨D,C.le⟩,⟨A.1,A.2.le⟩,⟨B.1,B.2.le⟩]
def ch (k i : ℕ) (t : ℝ) := ind (gr k i) (gr k (i+1)) t+(if k=0 then 0 else 1)*ind (-gr k (i+1)) (-gr k i) t
lemma chn (k i t) : 0≤ ch k i t := by unfold ch ind; /-> ⊢ 0 ≤ (if gr k i < t ∧ t ≤ gr k (i + 1) then 1 else 0) + (if k = 0 then 0 else 1) * if -gr k (i + 1) < t ∧ t ≤ -gr k i then 1 else 0 -/ positivity
lemma chs {k} (h : k<3) (t) : ∑ i ∈ range (nC k), ch k i t=ind (-10) 10 t := by
  obtain ⟨_,b,c,d⟩ := f6 k h
  --> left✝ : 0 < nC k;  b : gr k 0 = if k = 0 then -10 else 0;  c : gr k (nC k) = 10
  --> d : ∀ i < nC k, gr k i ≤ gr k (i + 1)
  let s (a : ℝ) : ℝ := if t≤ a then 1 else 0
  have e {a b} (h : a≤ b) : ind a b t=s b-s a := by simp only [ind,s]; /-> ⊢ (if a < t ∧ t ≤ b then 1 else 0) = (if t ≤ b then 1 else 0) - if t ≤ a then 1 else 0 -/ grind
  rw [sc (g:=fun i => (s (gr k (i+1))-(if k=0 then 0 else 1)*s (-gr k (i+1)))-(s (gr k i)-(if k=0 then 0 else 1)*s (-gr k i))) fun i p => by rw [ch,e (d i p),e (neg_le_neg (d i p))]; /-> i : ℕ;  p : i < nC k  ⊢ s (gr k (i + 1)) - s (gr k i) + (if k = 0 then 0 else 1) * (s (-gr k i) - s (-gr k (i + 1))) = s (gr k (i + 1)) - (if k = 0 then 0 else 1) * s (-gr k (i + 1)) - (s (gr k i) - (if k = 0 then 0 else 1) * s (-gr k i)) -/ ring]
  --> ⊢ ∑ i ∈ range (nC k), (s (gr k (i + 1)) - (if k = 0 then 0 else 1) * s (-gr k (i + 1)) - (s (gr k i) - (if k = 0 then 0 else 1) * s (-gr k i))) = ind (-10) 10 t
  rw [sum_range_sub (fun i => s (gr k i)-(if k=0 then 0 else 1)*s (-gr k i)),b,c,e (by norm_num)]; /-> ⊢ s 10 - (if k = 0 then 0 else 1) * s (-10) - (s (if k = 0 then -10 else 0) - (if k = 0 then 0 else 1) * s (-if k = 0 then -10 else 0)) = s 10 - s (-10) -/ split_ifs <;> simp
lemma chd {k i t} (h : ch k i t≠0) (n) (p : k≠0 → 0≤ gr k i) : ds k i n≤(fo k t-nu n k)^2 := by
  have : gr k i≤ fo k t ∧ fo k t≤ gr k (i+1) := by unfold ch ind at h; unfold fo; /-> h : ((if gr k i < t ∧ t ≤ gr k (i + 1) then 1 else 0) + (if k = 0 then 0 else 1) * if -gr k (i + 1) < t ∧ t ≤ -gr k i then 1 else 0) ≠ 0  ⊢ (gr k i ≤ if k = 0 then t else |t|) ∧ (if k = 0 then t else |t|) ≤ gr k (i + 1) -/ grind
  rw [←sq_abs]; /-> ⊢ ds k i n ≤ |fo k t - nu n k| ^ 2 -/ exact pow_le_pow_left₀ (le_max_left _ _) (by grind) 2
lemma grn {k i} (h : k<3) (p : i< nC k) (z : k≠0) : 0≤ gr k i := by
  induction i with
  --> p : 0 < nC k  ⊢ 0 ≤ gr k 0
  | zero => simp [(f6 k h).2.1,z]
  --> ih : i < nC k → 0 ≤ gr k i;  p : i + 1 < nC k  ⊢ 0 ≤ gr k (i + 1)
  | succ i ih => exact (ih (by omega)).trans ((f6 k h).2.2.2 i (by omega))
lemma sir (p t) : si p (-t)= -((-1)^p*si p t) := by rw [si,si,←sin_nat_mul_pi_sub]; congr 1; /-> ⊢ ↑p * (π / 20) * (-t + 10) = ↑p * π - ↑p * (π / 20) * (t + 10) -/ ring
lemma csr (p t) : cs p (-t)=(-1)^p*cs p t := by rw [cs,cs,←cos_nat_mul_pi_sub]; congr 1; ring
lemma chi {k i} (h : k<3) (q : i< nC k) (p) : HI (fun t => ch k i t*cs p t) (Jc k i p) := by
  have l := (f6 k h).2.2.2 i q
  --> l : gr k i ≤ gr k (i + 1)
  refine ((csi l p).add ((csi (neg_le_neg l) p).mul (if k=0 then 0 else 1))).cg (fun t => by unfold ch; ring) ?_
  --> ⊢ ((if p = 0 then gr k (i + 1) - gr k i else (si p (gr k (i + 1)) - si p (gr k i)) / (↑p * (π / 20))) + (if k = 0 then 0 else 1) * if p = 0 then -gr k i - -gr k (i + 1) else (si p (-gr k i) - si p (-gr k (i + 1))) / (↑p * (π / 20))) = Jc k i p
  rw [sir,sir,neg_one_pow_eq_pow_mod_two]; unfold Jc si
  rcases Nat.mod_two_eq_zero_or_one p with e|e <;> simp only [e,if_true,one_ne_zero,if_false] <;> split_ifs <;> first | omega | ring
def Uf (x : X) := ∑ i ∈ range (nC 0), ∑ j ∈ range (nC 1), ∑ k ∈ range (nC 2), Uc i j k*(ch 0 i (x 0)*ch 1 j (x 1)*ch 2 k (x 2))
lemma Ufi (m : Mo) : HI (fun x => Uf x*eb m x) (U3 (m 0) (m 1) (m 2)) := by
  simp only [Uf,U3,U2,U1,sum_mul,mul_sum]
  --> ⊢ HI (fun x => ∑ x_1 ∈ range (nC 0), ∑ x_2 ∈ range (nC 1), ∑ i ∈ range (nC 2), Uc x_1 x_2 i * (ch 0 x_1 (x 0) * ch 1 x_2 (x 1) * ch 2 i (x 2)) * eb m x) (∑ x ∈ range (nC 0), ∑ x_1 ∈ range (nC 1), ∑ i ∈ range (nC 2), Jc 0 x (m 0) * (Jc 1 x_1 (m 1) * (Jc 2 i (m 2) * Uc x x_1 i)))
  refine HI.rs fun i a => HI.rs fun j b => HI.rs fun k c => ?_
  --> i : ℕ;  a : i < nC 0;  j : ℕ;  b : j < nC 1;  k : ℕ;  c : k < nC 2
  --> ⊢ HI (fun x => Uc i j k * (ch 0 i (x 0) * ch 1 j (x 1) * ch 2 k (x 2)) * eb m x) (Jc 0 i (m 0) * (Jc 1 j (m 1) * (Jc 2 k (m 2) * Uc i j k)))
  refine ((HI.pi fun d : Fin 3 => chi (i:=![i,j,k] d) d.2 (by fin_cases d <;> assumption) (m d)).mul (Uc i j k)).cg (fun x => ?_) ?_ <;> simp [Fin.prod_univ_three,eb] <;> ring
lemma Ufl (x) (f p : ℝ) : bx x*(2*f*p-un*R2*(f*f))-Uf x*(p*p)≤(0.604-Ww x)*(f*f) := by
  have e : bx x=∑ i ∈ range (nC 0), ∑ j ∈ range (nC 1), ∑ k ∈ range (nC 2), ch 0 i (x 0)*ch 1 j (x 1)*ch 2 k (x 2) := by
    simp only [←mul_sum,←sum_mul]; /-> ⊢ bx x = ((∑ i ∈ range (nC 0), ch 0 i (x 0)) * ∑ i ∈ range (nC 1), ch 1 i (x 1)) * ∑ i ∈ range (nC 2), ch 2 i (x 2) -/ simp [chs,bx,Fin.prod_univ_three]
  trans bx x*((0.604-Ww x)*(f*f))
  --> ⊢ bx x * (2 * f * p - un * ↑R2 * (f * f)) - Uf x * (p * p) ≤ bx x * ((0.604 - Ww x) * (f * f))
  · simp only [e,Uf,sum_mul,←sum_sub_distrib]
    --> ⊢ ∑ x_1 ∈ range (nC 0), ∑ x_2 ∈ range (nC 1), ∑ x_3 ∈ range (nC 2), (ch 0 x_1 (x 0) * ch 1 x_2 (x 1) * ch 2 x_3 (x 2) * (2 * f * p - un * ↑R2 * (f * f)) - Uc x_1 x_2 x_3 * (ch 0 x_1 (x 0) * ch 1 x_2 (x 1) * ch 2 x_3 (x 2)) * (p * p)) ≤ ∑ x_1 ∈ range (nC 0), ∑ x_2 ∈ range (nC 1), ∑ i ∈ range (nC 2), ch 0 x_1 (x 0) * ch 1 x_2 (x 1) * ch 2 i (x 2) * ((0.604 - Ww x) * (f * f))
    refine sle fun i a => sle fun j b => sle fun k c => ?_
    --> i : ℕ;  a : i < nC 0;  j : ℕ;  b : j < nC 1;  k : ℕ;  c : k < nC 2
    --> ⊢ ch 0 i (x 0) * ch 1 j (x 1) * ch 2 k (x 2) * (2 * f * p - un * ↑R2 * (f * f)) - Uc i j k * (ch 0 i (x 0) * ch 1 j (x 1) * ch 2 k (x 2)) * (p * p) ≤ ch 0 i (x 0) * ch 1 j (x 1) * ch 2 k (x 2) * ((0.604 - Ww x) * (f * f))
    have n := mul_nonneg (mul_nonneg (chn 0 i (x 0)) (chn 1 j (x 1))) (chn 2 k (x 2))
    --> n : 0 ≤ ch 0 i (x 0) * ch 1 j (x 1) * ch 2 k (x 2)
    by_cases z : ch 0 i (x 0)*ch 1 j (x 1)*ch 2 k (x 2)=0
    --> z : ch 0 i (x 0) * ch 1 j (x 1) * ch 2 k (x 2) = 0
    · simp only [z]; /-> ⊢ 0 * (2 * f * p - un * ↑R2 * (f * f)) - Uc i j k * 0 * (p * p) ≤ 0 * ((0.604 - Ww x) * (f * f)) -/ simp
    --> z : ¬ch 0 i (x 0) * ch 1 j (x 1) * ch 2 k (x 2) = 0
    simp only [mul_eq_zero,not_or] at z
    --> z : (¬ch 0 i (x 0) = 0 ∧ ¬ch 1 j (x 1) = 0) ∧ ¬ch 2 k (x 2) = 0
    have w := Wle (fun n => chd z.1.1 n (by simp)) (fun n => chd z.1.2 n (grn (by simp) b)) (fun n => chd z.2 n (grn (by simp) c))
    --> w : Ww x ≤ Wc i j k
    have q := sub_pos.2 (f7 i a j b k c).1
    --> q : 0 < un * ↑R2 + 0.604 - Wc i j k
    have : 2*f*p-(un*R2+0.604-Wc i j k)*(f*f)≤ Uc i j k*(p*p) := by
      rw [Uc,one_div_mul_eq_div,le_div_iff₀ q]; /-> ⊢ (2 * f * p - (un * ↑R2 + 0.604 - Wc i j k) * (f * f)) * (un * ↑R2 + 0.604 - Wc i j k) ≤ p * p -/ nlinarith [sq_nonneg (p-(un*R2+0.604-Wc i j k)*f)]
    linarith [mul_le_mul_of_nonneg_left (add_le_add this (mul_le_mul_of_nonneg_right w (mul_self_nonneg f))) n]
  --> ⊢ bx x * ((0.604 - Ww x) * (f * f)) ≤ (0.604 - Ww x) * (f * f)
  · rw [bxe]; split_ifs with h
    --> h : ∀ (k : Fin 3), -10 < x k ∧ x k ≤ 10  ⊢ 1 * ((0.604 - Ww x) * (f * f)) ≤ (0.604 - Ww x) * (f * f)
    · simp
    --> h : ¬∀ (k : Fin 3), -10 < x k ∧ x k ≤ 10  ⊢ 0 * ((0.604 - Ww x) * (f * f)) ≤ (0.604 - Ww x) * (f * f)
    · rw [zero_mul]; /-> ⊢ 0 ≤ (0.604 - Ww x) * (f * f) -/ exact mul_nonneg (sub_nonneg.2 (Wout h)) (mul_self_nonneg _)
def Po (f : X → ℝ) (x : X) := 1/2*(f x-f (rf 2 x))
lemma L2.rf {f} (h : L2 f) (g) : L2 fun x => f (rf g x) := ⟨h.1.comp (rfc g),h.2.comp_measurePreserving (rfp g)⟩
lemma L2.po {f} (h : L2 f) : L2 (Po f) := (h.sub (h.rf 2)).sm _
lemma HI.rf {f : X → ℝ} {v} (h : HI f v) (g) : HI (fun x => f (rf g x)) v := ⟨(rfp g).integrable_comp_of_integrable h.1,(rfi g f).trans h.2⟩
lemma HI.po {f e : X → ℝ} {v l} (h : HI (fun x => e x*f x) v) (s : ∀ x, e (_root_.rf 2 x)=sg l 2*e x) : HI (fun x => e x*Po f x) (od l*v) :=
  ((h.sub ((h.rf 2).mul (sg l 2))).mul (1/2)).cg (fun x => by rw [s,Po]; rcases sgc l 2 with e|e <;> rw [e] <;> ring) (by unfold od; /-> ⊢ 1 / 2 * (v - sg l 2 * v) = (1 - sg l 2) / 2 * v -/ ring)
def Md (a : (_ : ℕ) × ℕ) : Mo := fun k => md a.1 a.2 k
def zl (t : ℕ) (f : X → ℝ) := ∑ p ∈ range (nM (lb 0 t)), Z t p*(dg (lb 0 t) p*cf f (Md ⟨lb 0 t,p⟩)/Nn (Md ⟨lb 0 t,p⟩))
lemma cnt {f d} (h : H1 f d) (z : ∀ t< nO 0, zl t f=0) : 0≤0.499997*kn d d+0.604*ip f f-ip (fun x => Vs x*f x) f+0.014*ip (Po f) (Po f) := by
  let S := (range 4).sigma fun l => range (nM l)
  have ms {a} : a ∈ S ↔ a.1<4 ∧ a.2< nM a.1 := by simp [S]
  have P {a} (h : a ∈ S) := (f8.2 _ (ms.1 h).1 _ (ms.1 h).2).2
  --> P : ∀ {a : (_ : ℕ) × ℕ}, a ∈ S → md a.fst a.snd 1 % 2 + 2 * (md a.fst a.snd 2 % 2) = a.fst ∧ mi (md a.fst a.snd 0) (md a.fst a.snd 1) (md a.fst a.snd 2) = a.snd
  have inj : Set.InjOn Md S := by
    refine Set.LeftInvOn.injOn (f₁':=fun m => ⟨m 1%2+2*(m 2%2),mi (m 0) (m 1) (m 2)⟩) fun a h => ?_
    --> a : (_ : ℕ) × ℕ;  h : a ∈ ↑S  ⊢ (fun m => ⟨m 1 % 2 + 2 * (m 2 % 2), mi (m 0) (m 1) (m 2)⟩) (Md a) = a
    simp [Md,(P h).1,(P h).2]
  have up : 0<0.499997-th/2 := by linarith [f4.2.1]
  have N := neu h (S.image Md) (R:=R2) (by exact_mod_cast f8.1.1) fun m q => by
    --> m : Mo;  q : m ∉ image Md S  ⊢ ↑R2 ≤ ∑ k, ↑(m k) ^ 2
    contrapose! q
    --> q : ∑ k, ↑(m k) ^ 2 < ↑R2  ⊢ m ∈ image Md S
    rw [Fin.sum_univ_three] at q; norm_cast at q
    --> q : m 0 ^ 2 + m 1 ^ 2 + m 2 ^ 2 < R2
    have r := f8.1.2
    --> r : R2 ≤ 1296
    obtain ⟨a,b,c,d⟩ := (f9 (m 0) (by nlinarith) (m 1) (by nlinarith) (m 2) (by nlinarith)).resolve_left (by omega)
    --> h : H1 f d✝;  a : mi (m 0) (m 1) (m 2) < nM (m 1 % 2 + 2 * (m 2 % 2))
    --> b : md (m 1 % 2 + 2 * (m 2 % 2)) (mi (m 0) (m 1) (m 2)) 0 = m 0
    --> c : md (m 1 % 2 + 2 * (m 2 % 2)) (mi (m 0) (m 1) (m 2)) 1 = m 1
    --> d : md (m 1 % 2 + 2 * (m 2 % 2)) (mi (m 0) (m 1) (m 2)) 2 = m 2
    exact mem_image.2 ⟨⟨m 1%2+2*(m 2%2),_⟩,ms.2 ⟨by simp only; omega,a⟩,by ext k; /-> k : Fin 3  ⊢ Md ⟨m 1 % 2 + 2 * (m 2 % 2), mi (m 0) (m 1) (m 2)⟩ k = m k -/ fin_cases k <;> assumption⟩
  --> N : (π / 20) ^ 2 * ((↑R2 * Bi fun x => f x * f x) - ∑ m ∈ image Md S, (↑R2 - ∑ k, ↑(m k) ^ 2) * (cf f m ^ 2 / Nn m)) ≤ kn d d
  have B := (bbes h.l.po.1 (S.image Md)).trans (ble h.l.po)
  --> B : ∑ m ∈ image Md S, cf (Po f) m ^ 2 / Nn m ≤ ip (Po f) (Po f)
  rw [sum_image inj] at N B
  --> N : (π / 20) ^ 2 * ((↑R2 * Bi fun x => f x * f x) - ∑ x ∈ S, (↑R2 - ∑ k, ↑(Md x k) ^ 2) * (cf f (Md x) ^ 2 / Nn (Md x))) ≤ kn d d
  --> B : ∑ x ∈ S, cf (Po f) (Md x) ^ 2 / Nn (Md x) ≤ ip (Po f) (Po f)
  let y (a : (_ : ℕ) × ℕ) := dg a.1 a.2*cf f (Md a)/Nn (Md a)
  have U (a b) : HI (fun x => Uf x*(eb (Md a) x*eb (Md b) x)) (UU a.1 a.2 b.1 b.2) := by
    simp only [ebm,UU,mul_sum,sum_div]
    --> ⊢ HI (fun x => ∑ x_1 ∈ range 2, ∑ x_2 ∈ range 2, ∑ i ∈ range 2, Uf x * (1 / 8 * eb ![adx x_1 (Md a 0) (Md b 0), adx x_2 (Md a 1) (Md b 1), adx i (Md a 2) (Md b 2)] x)) (∑ x ∈ range 2, ∑ x_1 ∈ range 2, ∑ i ∈ range 2, U3 (ad x (md a.fst a.snd 0) (md b.fst b.snd 0)) (ad x_1 (md a.fst a.snd 1) (md b.fst b.snd 1)) (ad i (md a.fst a.snd 2) (md b.fst b.snd 2)) / 8)
    refine HI.rs fun i _ => HI.rs fun j _ => HI.rs fun k _ => ?_
    --> i : ℕ;  x✝² : i < 2;  j : ℕ;  x✝¹ : j < 2;  k : ℕ;  x✝ : k < 2
    --> ⊢ HI (fun x => Uf x * (1 / 8 * eb ![adx i (Md a 0) (Md b 0), adx j (Md a 1) (Md b 1), adx k (Md a 2) (Md b 2)] x)) (U3 (ad i (md a.fst a.snd 0) (md b.fst b.snd 0)) (ad j (md a.fst a.snd 1) (md b.fst b.snd 1)) (ad k (md a.fst a.snd 2) (md b.fst b.snd 2)) / 8)
    exact ((Ufi _).mul (1/8)).cg (fun x => mul_left_comm _ _ _) (by simp [Md,show adx=ad from rfl]; /-> ⊢ 8⁻¹ * … = U3 (ad i (md a.fst a.snd 0) (md b.fst b.snd 0)) (ad j (md a.fst a.snd 1) (md b.fst b.snd 1)) (ad k (md a.fst a.snd 2) (md b.fst b.snd 2)) / 8 -/ ring)
  have I (a) : HI _ (cf f (Md a)) := bhi (h.l.1.fun_mul (ebc (Md a)))
  --> I : ∀ (a : (_ : ℕ) × ℕ), HI (fun x => bx x * (f x * eb (Md a) x)) (cf f (Md a))
  have G := fld h ((((HI.sum (s:=S) fun a _ => (I a).mul (y a)).mul 2).sub ((bhi (h.l.1.fun_mul h.l.1)).mul (un*R2))).sub (HI.sum (s:=S) fun a _ => HI.sum (s:=S) fun b _ => (U a b).mul (y a*y b))) fun x => by
    --> x : X
    --> ⊢ 2 * ∑ i ∈ S, y i * (bx x * (f x * eb (Md i) x)) - un * ↑R2 * (bx x * (f x * f x)) - ∑ i ∈ S, ∑ i_1 ∈ S, y i * y i_1 * (Uf x * (eb (Md i) x * eb (Md i_1) x)) ≤ (0.604 - Ww x) * (f x * f x)
    refine le_trans (le_of_eq ?_) (Ufl x (f x) (∑ a ∈ S, y a*eb (Md a) x))
    --> ⊢ … = bx x * (2 * f x * ∑ a ∈ S, y a * eb (Md a) x - un * ↑R2 * (f x * f x)) - Uf x * ((∑ a ∈ S, y a * eb (Md a) x) * ∑ a ∈ S, y a * eb (Md a) x)
    rw [sum_mul_sum]; simp only [mul_sub,mul_sum]; congr 1; congr 1
    --> ⊢ ∑ i ∈ S, 2 * (y i * (bx x * (f x * eb (Md i) x))) = ∑ i ∈ S, bx x * (2 * f x * (y i * eb (Md i) x))
    exacts [sum_congr rfl fun _ _ => by ring,by ring,sum_congr rfl fun _ _ => sum_congr rfl fun _ _ => by ring]
  --> G : (2 * ∑ i ∈ S, y i * cf f (Md i) - un * ↑R2 * Bi fun i => f i * f i) - ∑ i ∈ S, ∑ i_1 ∈ S, y i * y i_1 * UU i.fst i.snd i_1.fst i_1.snd ≤ th / 2 * kn d d + 0.604 * ip f f - ip (fun x => Vs x * f x) f
  have O (a) (p : a ∈ S) (b) (q : b ∈ S) (n : b.1≠a.1) : UU a.1 a.2 b.1 b.2=0 := by
    have u := (P p).1; have v := (P q).1
    --> u : md a.fst a.snd 1 % 2 + 2 * (md a.fst a.snd 2 % 2) = a.fst
    --> v : md b.fst b.snd 1 % 2 + 2 * (md b.fst b.snd 2 % 2) = b.fst
    have w (p q r) (h : q%2=1 ∨ r%2=1) : U3 p q r=0 := by
      have j {k i p} (a : k≠0) (b : p%2=1) : Jc k i p=0 := by simp [Jc,a,b]
      rcases h with h|h <;> simp [U3,U2,U1,j _ h]
    refine div_eq_zero_iff.2 (.inl (sum_eq_zero fun _ _ => sum_eq_zero fun _ _ => sum_eq_zero fun _ _ => w _ _ _ ?_))
    --> x✝⁵ : ℕ;  x✝⁴ : x✝⁵ ∈ range 2;  x✝³ : ℕ;  x✝² : x✝³ ∈ range 2;  x✝¹ : ℕ;  x✝ : x✝¹ ∈ range 2
    --> ⊢ ad x✝³ (md a.fst a.snd 1) (md b.fst b.snd 1) % 2 = 1 ∨ ad x✝¹ (md a.fst a.snd 2) (md b.fst b.snd 2) % 2 = 1
    unfold ad; /-> ⊢ (if x✝³ = 0 then md a.fst a.snd 1 + md b.fst b.snd 1 else md a.fst a.snd 1 - md b.fst b.snd 1 + (md b.fst b.snd 1 - md a.fst a.snd 1)) % 2 = 1 ∨ (if x✝¹ = 0 then md a.fst a.snd 2 + md b.fst b.snd 2 else md a.fst a.snd 2 - md b.fst b.snd 2 + (md b.fst b.snd 2 - md a.fst a.snd 2)) % 2 = 1 -/ split_ifs <;> omega
  have Q : ∑ a ∈ S, ∑ b ∈ S, y a*y b*UU a.1 a.2 b.1 b.2≤∑ a ∈ S, y a*cf f (Md a) := by
    simp only [S,sum_sigma]; refine sle fun l hl => ?_
    --> l : ℕ;  hl : l < 4
    --> ⊢ ∑ x ∈ range (nM l), ∑ x_1 ∈ range 4, ∑ x_2 ∈ range (nM x_1), y ⟨l, x⟩ * y ⟨x_1, x_2⟩ * UU l x x_1 x_2 ≤ ∑ s ∈ range (nM l), y ⟨l, s⟩ * cf f (Md ⟨l, s⟩)
    obtain ⟨a,b,c⟩ := f10 l hl
    --> a : zo l + zn l ≤ nO 0;  b : ∀ t < zn l, lb 0 (zo l + t) = l
    --> c : psd (nM l) fun p q => (if p = q then mn l p / dg l p else 0) - UU l p l q + ∑ t ∈ range (zn l), Z (zo l + t) p * Z (zo l + t) q
    rw [←sub_nonneg,←sum_sub_distrib]
    --> ⊢ 0 ≤ ∑ x ∈ range (nM l), (y ⟨l, x⟩ * cf f (Md ⟨l, x⟩) - …)
    refine (c fun p => y ⟨l,p⟩).trans (sc fun p hp => ?_).le
    --> p : ℕ;  hp : p < nM l
    --> ⊢ ∑ j ∈ range (nM l), y ⟨l, p⟩ * (fun p q => (if p = q then mn l p / dg l p else 0) - UU l p l q + ∑ t ∈ range (zn l), Z (zo l + t) p * Z (zo l + t) q) p j * y ⟨l, j⟩ = y ⟨l, p⟩ * cf f (Md ⟨l, p⟩) - ∑ x ∈ range 4, ∑ x_1 ∈ range (nM x), y ⟨l, p⟩ * y ⟨x, x_1⟩ * UU l p x x_1
    rw [sum_eq_single_of_mem l (mem_range.2 hl) fun m hm n => sum_eq_zero fun q hq => mul_eq_zero_of_right _ (O ⟨l,p⟩ (ms.2 ⟨hl,hp⟩) ⟨m,q⟩ (mem_sigma.2 ⟨hm,hq⟩) n)]
    --> ⊢ … = y ⟨l, p⟩ * cf f (Md ⟨l, p⟩) - ∑ x ∈ range (nM l), y ⟨l, p⟩ * y ⟨l, x⟩ * UU ⟨l, p⟩.fst ⟨l, p⟩.snd ⟨l, x⟩.fst ⟨l, x⟩.snd
    have : ∑ q ∈ range (nM l), y ⟨l,p⟩*(∑ t ∈ range (zn l), Z (zo l+t) p*Z (zo l+t) q)*y ⟨l,q⟩=0 := by
      simp only [mul_sum,sum_mul]; rw [sum_comm]; refine sum_eq_zero fun t ht => ?_
      --> t : ℕ;  ht : t ∈ range (zn l)
      --> ⊢ ∑ x ∈ range (nM l), y ⟨l, p⟩ * (Z (zo l + t) p * Z (zo l + t) x) * y ⟨l, x⟩ = 0
      rw [mem_range] at ht
      --> ht : t < zn l
      have := z (zo l+t) (by omega); rw [zl,b t ht] at this
      --> this : ∑ p ∈ range (nM l), Z (zo l + t) p * (dg l p * cf f (Md ⟨l, p⟩) / Nn (Md ⟨l, p⟩)) = 0
      simp only [mul_assoc,←mul_sum,y,this,mul_zero]
    simp only [mul_add,add_mul,mul_sub,sub_mul,sum_add_distrib,sum_sub_distrib,this,add_zero]
    --> ⊢ ∑ x ∈ range (nM l), (y ⟨l, p⟩ * if p = x then mn l p / dg l p else 0) * y ⟨l, x⟩ - ∑ x ∈ range (nM l), y ⟨l, p⟩ * UU l p l x * y ⟨l, x⟩ = y ⟨l, p⟩ * cf f (Md ⟨l, p⟩) - ∑ x ∈ range (nM l), y ⟨l, p⟩ * y ⟨l, x⟩ * UU l p l x
    congr 1
    --> ⊢ ∑ x ∈ range (nM l), (y ⟨l, p⟩ * if p = x then mn l p / dg l p else 0) * y ⟨l, x⟩ = y ⟨l, p⟩ * cf f (Md ⟨l, p⟩)
    · have e : mn l p=Nn (Md ⟨l,p⟩) := prod_range _
      have := Nnp (Md ⟨l,p⟩)
      --> this : 0 < Nn (Md ⟨l, p⟩)
      have : 0< dg l p := lt_max_of_lt_right (by norm_num)
      simp [hp,e,y]; /-> ⊢ dg l p * cf f (Md ⟨l, p⟩) / Nn (Md ⟨l, p⟩) * (Nn (Md ⟨l, p⟩) / dg l p) * (dg l p * cf f (Md ⟨l, p⟩) / Nn (Md ⟨l, p⟩)) = dg l p * cf f (Md ⟨l, p⟩) / Nn (Md ⟨l, p⟩) * cf f (Md ⟨l, p⟩) -/ field_simp
    --> ⊢ ∑ x ∈ range (nM l), y ⟨l, p⟩ * UU l p l x * y ⟨l, x⟩ = ∑ x ∈ range (nM l), y ⟨l, p⟩ * y ⟨l, x⟩ * UU l p l x
    · exact sc fun _ _ => by ring
  have L : un*∑ a ∈ S, (R2-∑ k, (Md a k:ℝ)^2)*(cf f (Md a)^2/Nn (Md a))-0.014*∑ a ∈ S, cf (Po f) (Md a)^2/Nn (Md a)≤∑ a ∈ S, y a*cf f (Md a) := by
    rw [mul_sum,mul_sum,←sum_sub_distrib]; refine sum_le_sum fun a p => ?_
    --> a : (_ : ℕ) × ℕ;  p : a ∈ S
    --> ⊢ un * ((↑R2 - ∑ k, ↑(Md a k) ^ 2) * (cf f (Md a) ^ 2 / Nn (Md a))) - 14e-3 * (cf (Po f) (Md a) ^ 2 / Nn (Md a)) ≤ y a * cf f (Md a)
    have e : cf (Po f) (Md a)=od a.1*cf f (Md a) := by
      refine (bhi (h.l.po.1.fun_mul (ebc _))).2.symm.trans ((HI.po (f:=f) (e:=fun x => Box.indicator (eb (Md a)) x) (v:=cf f (Md a)) (l:=a.1) ?_ fun x => ?_).2 ▸ ?_)
      --> ⊢ HI (fun x => Box.indicator (eb (Md a)) x * f x) (cf f (Md a))
      · simp only [←Set.indicator_mul_left]
        --> ⊢ HI (fun x => Box.indicator (fun j => eb (Md a) j * f j) x) (cf f (Md a))
        exact ⟨((ebc _).fun_mul h.l.1).integrableOn_Icc.integrable_indicator measurableSet_Icc,by rw [integral_indicator (s:=Box) measurableSet_Icc]; /-> ⊢ ∫ (x : X) in Box, eb (Md a) x * f x ∂volume = cf f (Md a) -/ simp only [cf,Bi,mul_comm]⟩
      --> x : X  ⊢ Box.indicator (eb (Md a)) (rf 2 x) = sg a.fst 2 * Box.indicator (eb (Md a)) x
      · have b : rf 2 x ∈ Box ↔ x ∈ Box := by simp [Box,Pi.le_def,Fin.forall_fin_succ,rf,sg]; clear * -; /-> ⊢ (-10 ≤ x 0 ∧ -10 ≤ x 1 ∧ x 2 ≤ 10) ∧ x 0 ≤ 10 ∧ x 1 ≤ 10 ∧ -x 2 ≤ 10 ↔ (-10 ≤ x 0 ∧ -10 ≤ x 1 ∧ -10 ≤ x 2) ∧ x 0 ≤ 10 ∧ x 1 ≤ 10 ∧ x 2 ≤ 10 -/ grind
        have s : sg a.1 2=(-1)^(Md a 2) := by
          have := (P p).1
          --> this : md a.fst a.snd 1 % 2 + 2 * (md a.fst a.snd 2 % 2) = a.fst
          have e : a.1/2%2=Md a 2%2 := by change _=md _ _ 2%2; /-> ⊢ a.fst / 2 % 2 = md a.fst a.snd 2 % 2 -/ omega
          simp [sg,e,neg_one_pow_eq_ite,Nat.even_iff]
        by_cases q : x ∈ Box
        --> q : x ∈ Box
        · rw [Set.indicator_of_mem q,Set.indicator_of_mem (b.2 q),s]; simp [eb,Fin.prod_univ_three,rf,sg,csr]; /-> ⊢ cs (Md a 0) (x 0) * cs (Md a 1) (x 1) * ((-1) ^ Md a 2 * cs (Md a 2) (x 2)) = (-1) ^ Md a 2 * (cs (Md a 0) (x 0) * cs (Md a 1) (x 1) * cs (Md a 2) (x 2)) -/ ring
        --> q : x ∉ Box
        · simp [q,b]
      --> ⊢ ∫ (x : X), (fun x => bx x * (Po f x * eb (Md a) x)) x = ∫ (x : X), (fun x => Box.indicator (eb (Md a)) x * Po f x) x
      · rw [(bhi (h.l.po.1.fun_mul (ebc _))).2]; simp only [←Set.indicator_mul_left]
        --> ⊢ (Bi fun i => Po f i * eb (Md a) i) = ∫ (x : X), Box.indicator (fun j => eb (Md a) j * Po f j) x
        rw [integral_indicator (s:=Box) measurableSet_Icc]; /-> ⊢ (Bi fun i => Po f i * eb (Md a) i) = ∫ (x : X) in Box, eb (Md a) x * Po f x ∂volume -/ simp only [Bi,mul_comm]
    have o : od a.1^2=od a.1 := by rcases sgc a.1 2 with e|e <;> norm_num [od,e]
    have := mul_le_mul_of_nonneg_right (show _≤ dg a.1 a.2 from le_max_left _ _) (div_nonneg (sq_nonneg (cf f (Md a))) (Nnp (Md a)).le)
    --> this : (un * (↑R2 - ↑(m2 a.fst a.snd)) - 14e-3 * od a.fst) * (cf f (Md a) ^ 2 / Nn (Md a)) ≤ dg a.fst a.snd * (cf f (Md a) ^ 2 / Nn (Md a))
    rw [e,mul_pow,o,show ∑ k, (Md a k:ℝ)^2=m2 a.1 a.2 by simp [Fin.sum_univ_three,m2,Md]]
    --> ⊢ un * ((↑R2 - ↑(m2 a.fst a.snd)) * (cf f (Md a) ^ 2 / Nn (Md a))) - 14e-3 * (od a.fst * cf f (Md a) ^ 2 / Nn (Md a)) ≤ y a * cf f (Md a)
    simp only [y]; /-> ⊢ … ≤ dg a.fst a.snd * cf f (Md a) / Nn (Md a) * cf f (Md a) -/ linear_combination this
  have N := mul_le_mul_of_nonneg_left N up.le
  --> N : (0.499997 - th / 2) * ((π / 20) ^ 2 * …) ≤ (0.499997 - th / 2) * kn d d
  rw [←mul_assoc] at N; change un*_≤_ at N
  --> N : un * … ≤ (0.499997 - th / 2) * kn d d
  linarith

end
noncomputable section
open MeasureTheory Finset Real Filter Topology
set_option maxHeartbeats 1000000
open Numerics
variable [Fact Facts]
lemma ipl {n f g} (c) (h : ∀ i< n, L2 (f i)) (k : L2 g) : ip (lin n c f) g=∑ i ∈ range n, c i*ip (f i) g :=
  ((HI.rs fun i p => ((h i p).hi k).mul (c i)).cg (fun x => by simp [lin,sum_mul,mul_assoc]) rfl).2
lemma HI.ll {n m} {f g : ℕ → X → ℝ} {w : X → ℝ} {v : ℕ → ℕ → ℝ} (h : ∀ i< n, ∀ j< m, HI (fun x => f i x*g j x*w x) (v i j)) (c d) : HI (fun x => lin n c f x*lin m d g x*w x) (∑ i ∈ range n, c i*∑ j ∈ range m, d j*v i j) :=
  (HI.rs fun i p => (HI.rs fun j q => (h i p j q).mul (d j)).mul (c i)).cg (fun x => by
    --> ⊢ ∑ i ∈ range n, c i * ∑ i_1 ∈ range m, d i_1 * (f i x * g i_1 x * w x) = lin n c f x * lin m d g x * w x
    rw [lin,lin,sum_mul_sum]; simp only [sum_mul,mul_sum]; exact sc fun _ _ => sc fun _ _ => by ring) rfl
lemma ipll {n m f g} {v : ℕ → ℕ → ℝ} (h : ∀ i< n, ∀ j< m, HI (fun x => f i x*g j x) (v i j)) (c d) : ip (lin n c f) (lin m d g)=∑ i ∈ range n, c i*∑ j ∈ range m, d j*v i j := by
  simpa [ip] using (HI.ll (n:=n) (m:=m) (f:=f) (g:=g) (v:=v) (w:=fun _ => 1) (by simpa using h) c d).2
def Ce (b i : ℕ) : X := fun k => ce b i k
def pr (b i : ℕ) := ga (al b i) (Ce b i)
def ph (b a : ℕ) := lin (nP b) (Co b a) (pr b)
def pd (b a : ℕ) (k : Fin 3) := lin (nP b) (Co b a) fun i => gd (al b i) (Ce b i) k
lemma o3 : 0<3 := by omega
lemma i3 : 1<3 := by omega
lemma t3 : 2<3 := by omega
lemma xr4 (a b) : xr a b<4 := by unfold xr; omega
lemma sgx {a b g} (h : a<4) (k : b<4) (j : g<4) : sg (xr a b) g=sg a g*sg b g := by
  interval_cases a <;> interval_cases b <;> interval_cases g <;> norm_num [sg,xr]
lemma sgne {a b} (h : a<4) (k : b<4) (j : a≠b) : ∃ g<4, sg a g*sg b g= -1 := by
  have : sg a 1*sg b 1= -1 ∨ sg a 2*sg b 2= -1 := by interval_cases a <;> interval_cases b <;> simp [sg] at j ⊢
  rcases this with h|h; /-> h : sg a 1 * sg b 1 = -1 -/ exacts [⟨1,by omega,h⟩,⟨2,by omega,h⟩]
lemma d2m (x y) : d2 x y=d2 y x := sum_congr rfl fun _ _ => by ring
lemma PKe (b i c j) : PK b i c j=pk (al b i) (al c j) (Ce b i) (Ce c j) := by simp only [PK,pk,dd,r3,d2,Ce]
lemma boe : boys=Fb := rfl
section
variable {b c i j g a : ℕ} (B : b<3)
include B
lemma alp (h : i< nP b) : 0< al b i := (f0 b B 0 (by omega) i h).1
lemma pml (G : g<4) (h : i< nP b) : pm b g i< nP b := (f0 b B g G i h).2.1
lemma pmm (G : g<4) (h : i< nP b) : pm b g (pm b g i)=i := (f0 b B g G i h).2.2.1
lemma prg (G : g<4) (h : i< nP b) (x) : pr b (pm b g i) x=pr b i (rf g x) := by
  obtain ⟨_,_,_,p,q⟩ := f0 b B g G i h
  --> left✝² : 0 < al b i;  left✝¹ : pm b g i < nP b;  left✝ : pm b g (pm b g i) = i
  --> p : al b (pm b g i) = al b i;  q : ∀ k < 3, ce b (pm b g i) k = sg k g * ce b i k
  have : Ce b (pm b g i)=rf g (Ce b i) := funext fun k => q k k.2
  simp only [pr,ga,p,this]; /-> ⊢ rexp (-al b i * d2 x (rf g (Ce b i))) = rexp (-al b i * d2 (rf g x) (Ce b i)) -/ rw [←rfd g,rff]
lemma spm (G : g<4) (F : ℕ → ℝ) : ∑ i ∈ range (nP b), F i=∑ i ∈ range (nP b), F (pm b g i) := by
  apply sum_nbij' (pm b g) (pm b g) <;> simp +contextual [pml B G,pmm B G]
lemma spm2 (G : g<4) (F : ℕ → ℕ → ℝ) : ∑ i ∈ range (nP b), ∑ j ∈ range (nP b), F i j=∑ i ∈ range (nP b), ∑ j ∈ range (nP b), F (pm b g i) (pm b g j) := by
  rw [spm B G]; /-> ⊢ ∑ i ∈ range (nP b), ∑ j ∈ range (nP b), F (pm b g i) j = … -/ exact sc fun _ _ => spm B G _
lemma lb4 (h : a< nO b) : lb b a<4 := (f1 b B a h).1
lemma Cog (h : a< nO b) (G : g<4) (I : i< nP b) : Co b a (pm b g i)=sg (lb b a) g*Co b a i := (f1 b B a h).2 g G i I
lemma phg (h : a< nO b) (G : g<4) (x) : ph b a (rf g x)=sg (lb b a) g*ph b a x := by
  simp only [ph,lin]; rw [spm B G,mul_sum]; /-> ⊢ ∑ i ∈ range (nP b), Co b a (pm b g i) * pr b (pm b g i) (rf g x) = ∑ i ∈ range (nP b), sg (lb b a) g * (Co b a i * pr b i x) -/ exact sc fun i I => by rw [Cog B h G I,prg B G I,rff,mul_assoc]
lemma prL (I : i< nP b) : L2 (pr b i) := (gH (alp B I) _).l
lemma phH (a) : H1 (ph b a) (pd b a) := H1.lin _ fun _ I => gH (alp B I) _
def cov0 (b i j : ℕ) : ℕ := ∑ r ∈ range (nR b), ∑ g ∈ range 4, if pm b g (rI b r)=i ∧ pm b g (rJ b r)=j then rM b r else 0
lemma cove (i j) : cov0 b i j=cov b i j := by
  unfold cov0 cov; rw [sum_comm]; refine sum_congr rfl fun g G => ?_
  --> g : ℕ;  G : g ∈ range 4
  --> ⊢ (∑ x ∈ range (nR b), if pm b g (rI b x) = i ∧ pm b g (rJ b x) = j then rM b x else 0) = if rX b (pm b g i) (pm b g j) < nR b then if pm b g (rI b (rX b (pm b g i) (pm b g j))) = i ∧ pm b g (rJ b (rX b (pm b g i) (pm b g j))) = j then rM b (rX b (pm b g i) (pm b g j)) else 0 else 0
  refine Eq.trans ?_ (sum_ite_eq' (range (nR b)) (rX b (pm b g i) (pm b g j)) (fun r => if pm b g (rI b r)=i ∧ pm b g (rJ b r)=j then rM b r else 0) |>.trans (by simp only [mem_range]))
  --> ⊢ … = ∑ x ∈ range (nR b), if x = rX b (pm b g i) (pm b g j) then if pm b g (rI b x) = i ∧ pm b g (rJ b x) = j then rM b x else 0 else 0
  refine sum_congr rfl fun r R => ?_
  --> r : ℕ;  R : r ∈ range (nR b)
  --> ⊢ (if pm b g (rI b r) = i ∧ pm b g (rJ b r) = j then rM b r else 0) = if r = rX b (pm b g i) (pm b g j) then if pm b g (rI b r) = i ∧ pm b g (rJ b r) = j then rM b r else 0 else 0
  rw [mem_range] at G R
  --> G : g < 4;  R : r < nR b
  by_cases h : pm b g (rI b r)=i ∧ pm b g (rJ b r)=j
  --> h : pm b g (rI b r) = i ∧ pm b g (rJ b r) = j
  · obtain ⟨rfl,rfl⟩ := h
    --> ⊢ (if pm b g (rI b r) = pm b g (rI b r) ∧ pm b g (rJ b r) = pm b g (rJ b r) then rM b r else 0) = if r = rX b (pm b g (pm b g (rI b r))) (pm b g (pm b g (rJ b r))) then if pm b g (rI b r) = pm b g (rI b r) ∧ pm b g (rJ b r) = pm b g (rJ b r) then rM b r else 0 else 0
    simp [pmm B G (f2 b B r R).1,pmm B G (f2 b B r R).2,f3.1 b B r R]
  --> h : ¬(pm b g (rI b r) = i ∧ pm b g (rJ b r) = j)
  · simp [h]
lemma fold8 (F : ℕ → ℕ → ℝ) : ∑ i ∈ range (nP b), ∑ j ∈ range (nP b), F i j=∑ r ∈ range (nR b), rM b r*(∑ g ∈ range 4, (F (pm b g (rI b r)) (pm b g (rJ b r))+F (pm b g (rJ b r)) (pm b g (rI b r))))/8 := by
  have k (F : ℕ → ℕ → ℝ) : ∑ r ∈ range (nR b), ∑ g ∈ range 4, rM b r*F (pm b g (rI b r)) (pm b g (rJ b r))=∑ i ∈ range (nP b), ∑ j ∈ range (nP b), cov0 b i j*F i j := by
    symm; rw [←sum_product']; simp only [cov0,Nat.cast_sum,sum_mul]; rw [sum_comm]; refine sc fun r R => ?_
    --> r : ℕ;  R : r < nR b
    --> ⊢ ∑ x ∈ range (nP b) ×ˢ range (nP b), ∑ i ∈ range 4, ↑(if pm b i (rI b r) = x.1 ∧ pm b i (rJ b r) = x.2 then rM b r else 0) * F x.1 x.2 = …
    rw [sum_comm]; refine sc fun g G => ?_
    --> g : ℕ;  G : g < 4
    --> ⊢ ∑ x ∈ range (nP b) ×ˢ range (nP b), ↑(if pm b g (rI b r) = x.1 ∧ pm b g (rJ b r) = x.2 then rM b r else 0) * F x.1 x.2 = …
    simp [sum_product,ite_and,pml B G (f2 b B r R).1,pml B G (f2 b B r R).2]
  rw [←sum_div]; simp only [mul_sum,mul_add,sum_add_distrib]
  --> ⊢ … = (∑ x ∈ range (nR b), ∑ i ∈ range 4, ↑(rM b x) * F (pm b i (rI b x)) (pm b i (rJ b x)) + ∑ x ∈ range (nR b), ∑ i ∈ range 4, ↑(rM b x) * F (pm b i (rJ b x)) (pm b i (rI b x))) / 8
  rw [k F,(k fun i j => F j i).trans sum_comm]; simp only [←sum_add_distrib,sum_div]
  --> ⊢ … = ∑ x ∈ range (nP b), ∑ i ∈ range (nP b), (↑(cov0 b x i) * F x i + ↑(cov0 b i x) * F x i) / 8
  refine sc fun i I => sc fun j J => ?_
  --> i : ℕ;  I : i < nP b;  j : ℕ;  J : j < nP b
  --> ⊢ F i j = (↑(cov0 b i j) * F i j + ↑(cov0 b j i) * F i j) / 8
  rw [←add_mul,←Nat.cast_add,cove B,cove B,f3.2 b B i I j J]; /-> ⊢ F i j = ↑8 * F i j / 8 -/ simp
lemma lfold {l m} (L : l<4) (M : m<4) (F : ℕ → ℕ → ℝ) (s : ∀ i< nP b, ∀ j< nP b, F i j=F j i) (v : ∀ g<4, ∀ i< nP b, ∀ j< nP b, F (pm b g i) (pm b g j)=sg l g*sg m g*F i j) : ∑ i ∈ range (nP b), ∑ j ∈ range (nP b), F i j=if l=m then ∑ r ∈ range (nR b), rM b r*F (rI b r) (rJ b r) else 0 := by
  split_ifs with e
  --> e : l = m
  --> ⊢ ∑ i ∈ range (nP b), ∑ j ∈ range (nP b), F i j = ∑ r ∈ range (nR b), ↑(rM b r) * F (rI b r) (rJ b r)
  · rw [fold8 B]; refine sc fun r R => ?_
    --> r : ℕ;  R : r < nR b
    --> ⊢ (↑(rM b r) * ∑ g ∈ range 4, (F (pm b g (rI b r)) (pm b g (rJ b r)) + F (pm b g (rJ b r)) (pm b g (rI b r)))) / 8 = ↑(rM b r) * F (rI b r) (rJ b r)
    obtain ⟨I,J⟩ := f2 b B r R
    --> I : rI b r < nP b;  J : rJ b r < nP b
    rw [sc (g:=fun _ => 2*F (rI b r) (rJ b r)) fun g G => by rw [v g G _ I _ J,v g G _ J _ I,e,sgs,s _ J _ I]; /-> g : ℕ;  G : g < 4  ⊢ 1 * F (rI b r) (rJ b r) + 1 * F (rI b r) (rJ b r) = 2 * F (rI b r) (rJ b r) -/ ring]
    --> ⊢ (↑(rM b r) * ∑ i ∈ range 4, 2 * F (rI b r) (rJ b r)) / 8 = ↑(rM b r) * F (rI b r) (rJ b r)
    simp; /-> ⊢ ↑(rM b r) * (4 * (2 * F (rI b r) (rJ b r))) / 8 = ↑(rM b r) * F (rI b r) (rJ b r) -/ ring
  --> e : ¬l = m  ⊢ ∑ i ∈ range (nP b), ∑ j ∈ range (nP b), F i j = 0
  · obtain ⟨g,G,h⟩ := sgne L M e
    --> g : ℕ;  G : g < 4;  h : sg l g * sg m g = -1
    have := (spm2 B G F).trans (sc fun i I => sc fun j J => v g G i I j J)
    --> this : ∑ i ∈ range (nP b), ∑ j ∈ range (nP b), F i j = ∑ i ∈ range (nP b), ∑ i_1 ∈ range (nP b), sg l g * sg m g * F i i_1
    simp only [h,←mul_sum] at this; /-> this : ∑ i ∈ range (nP b), ∑ j ∈ range (nP b), F i j = -1 * ∑ i ∈ range (nP b), ∑ i_1 ∈ range (nP b), F i i_1 -/ linarith
lemma dfold {m} (A : a< nO b) (C : c< nO b) (M : m<4) (F : ℕ → ℕ → ℝ) (s : ∀ i< nP b, ∀ j< nP b, F i j=F j i) (v : ∀ g<4, ∀ i< nP b, ∀ j< nP b, F (pm b g i) (pm b g j)=sg m g*F i j) : ∑ i ∈ range (nP b), Co b a i*∑ j ∈ range (nP b), Co b c j*F i j=if xr (lb b a) (lb b c)=m then ∑ r ∈ range (nR b), dn b a c r*F (rI b r) (rJ b r) else 0 := by
  have := lfold B (xr4 (lb b a) (lb b c)) M (fun i j => (Co b a i*(Co b c j*F i j)+Co b a j*(Co b c i*F j i))/2) (fun _ _ _ _ => by ring) (fun g G i I j J => by
    --> g : ℕ;  G : g < 4;  i : ℕ;  I : i < nP b;  j : ℕ;  J : j < nP b
    --> ⊢ (Co b a (pm b g i) * (Co b c (pm b g j) * F (pm b g i) (pm b g j)) + Co b a (pm b g j) * (Co b c (pm b g i) * F (pm b g j) (pm b g i))) / 2 = sg (xr (lb b a) (lb b c)) g * sg m g * ((Co b a i * (Co b c j * F i j) + Co b a j * (Co b c i * F j i)) / 2)
    simp only [Cog B A G,Cog B C G,I,J,v g G,sgx (lb4 B A) (lb4 B C) G]; /-> ⊢ (sg (lb b a) g * Co b a i * (sg (lb b c) g * Co b c j * (sg m g * F i j)) + sg (lb b a) g * Co b a j * (sg (lb b c) g * Co b c i * (sg m g * F j i))) / 2 = sg (lb b a) g * sg (lb b c) g * sg m g * … -/ ring)
  --> this : ∑ i ∈ range (nP b), ∑ j ∈ range (nP b), (Co b a i * (Co b c j * F i j) + Co b a j * (Co b c i * F j i)) / 2 = if xr (lb b a) (lb b c) = m then ∑ r ∈ range (nR b), ↑(rM b r) * ((Co b a (rI b r) * (Co b c (rJ b r) * F (rI b r) (rJ b r)) + Co b a (rJ b r) * (Co b c (rI b r) * F (rJ b r) (rI b r))) / 2) else 0
  refine Eq.trans ?_ (this.trans (if_congr Iff.rfl (sc fun r R => ?_) rfl))
  --> ⊢ … = ∑ i ∈ range (nP b), ∑ j ∈ range (nP b), (Co b a i * (Co b c j * F i j) + Co b a j * (Co b c i * F j i)) / 2
  · simp only [←sum_div,sum_add_distrib,mul_sum]; rw [sum_comm (f:=fun i j => Co b a j*(Co b c i*F j i))]; /-> ⊢ ∑ x ∈ range (nP b), ∑ i ∈ range (nP b), Co b a x * (Co b c i * F x i) = (∑ x ∈ range (nP b), ∑ x_1 ∈ range (nP b), Co b a x * (Co b c x_1 * F x x_1) + ∑ y ∈ range (nP b), ∑ x ∈ range (nP b), Co b a y * (Co b c x * F y x)) / 2 -/ ring
  --> r : ℕ;  R : r < nR b
  --> ⊢ ↑(rM b r) * ((Co b a (rI b r) * (Co b c (rJ b r) * F (rI b r) (rJ b r)) + Co b a (rJ b r) * (Co b c (rI b r) * F (rJ b r) (rI b r))) / 2) = dn b a c r * F (rI b r) (rJ b r)
  · rw [s _ (f2 b B r R).2 _ (f2 b B r R).1,dn]; /-> ⊢ ↑(rM b r) * ((… + Co b a (rJ b r) * (Co b c (rI b r) * F (rI b r) (rJ b r))) / 2) = ↑(rM b r) * (Co b a (rI b r) * Co b c (rJ b r) + Co b a (rJ b r) * Co b c (rI b r)) / 2 * F (rI b r) (rJ b r) -/ ring
lemma wfold (A : a< nO b) (C : c< nO b) {F : ℕ → ℕ → ℝ} {w : X → ℝ} (h : ∀ i< nP b, ∀ j< nP b, HI (fun x => pr b i x*pr b j x*w x) (F i j)) (v : ∀ g<4, ∀ x, w (rf g x)=w x) : HI (fun x => ph b a x*ph b c x*w x) (if xr (lb b a) (lb b c)=0 then ∑ r ∈ range (nR b), dn b a c r*F (rI b r) (rJ b r) else 0) := by
  rw [←dfold B A C (by omega)]; /-> ⊢ HI (fun x => ph b a x * ph b c x * w x) (∑ i ∈ range (nP b), Co b a i * ∑ j ∈ range (nP b), Co b c j * F i j) -/ exact HI.ll h _ _
  --> ⊢ ∀ i < nP b, ∀ j < nP b, F i j = F j i
  · intro i I j J; rw [←(h i I j J).2,←(h j J i I).2]; /-> i : ℕ;  I : i < nP b;  j : ℕ;  J : j < nP b  ⊢ ∫ (x : X), (fun x => pr b i x * pr b j x * w x) x = ∫ (x : X), (fun x => pr b j x * pr b i x * w x) x -/ simp only [mul_comm]
  --> ⊢ ∀ g < 4, ∀ i < nP b, ∀ j < nP b, F (pm b g i) (pm b g j) = sg 0 g * F i j
  · intro g G i I j J; rw [←((h i I j J).rf g).2,←(h _ (pml B G I) _ (pml B G J)).2]; /-> g : ℕ;  G : g < 4;  i : ℕ;  I : i < nP b;  j : ℕ;  J : j < nP b  ⊢ ∫ (x : X), (fun x => pr b (pm b g i) x * pr b (pm b g j) x * w x) x = sg 0 g * ∫ (x : X), (fun x => pr b i (rf g x) * pr b j (rf g x) * w (rf g x)) x -/ simp [sg,prg B G,I,J,v g G]
lemma prm (C : c<3) (I : i< nP b) (J : j< nP c) (x) : pr b i x*pr c j x=PK b i c j*ga (al b i+al c j) (pc (al b i) (al c j) (Ce b i) (Ce c j)) x := by
  rw [PKe]; /-> ⊢ pr b i x * pr c j x = pk (al b i) (al c j) (Ce b i) (Ce c j) * … -/ exact gmul (add_pos (alp B I) (alp C J)) ..
lemma MOi (C : c<3) (I : i< nP b) (J : j< nP c) (s t u v) : HI (fun x => pr b i x*pr c j x*((s+t*d2 x (Ce b i))*(u+v*d2 x (Ce c j)))) (MO b i c j s t u v) := by
  simp only [prm B C I J,mul_assoc (PK ..)]
  --> ⊢ HI (fun x => PK b i c j * (ga (al b i + al c j) (pc (al b i) (al c j) (Ce b i) (Ce c j)) x * …)) (MO b i c j s t u v)
  exact ((mom (add_pos (alp B I) (alp C J)) ..).mul _).cg (fun _ => rfl) (by simp only [MO,r3,d2,dt,pc,PC,Ce])
lemma MVi (C : c<3) (I : i< nP b) (J : j< nP c) (u v) : HI (fun x => pr b i x*pr c j x*(u+v*d2 x (Ce c j))*Vs x) (MV b i c j (20000000/√(al b i+al c j+20000000^2)) u v) := by
  simp only [prm B C I J,mul_assoc (PK ..)]
  --> ⊢ HI (fun x => PK b i c j * (ga (al b i + al c j) (pc (al b i) (al c j) (Ce b i) (Ce c j)) x * (u + v * d2 x (Ce c j)) * Vs x)) …
  exact ((HI.rs (n:=6) fun n _ => gvs (m:=20000000) (add_pos (alp B I) (alp C J)) (by simp) (pc (al b i) (al c j) (Ce b i) (Ce c j)) (Nu n) (Ce c j) u v).mul (PK b i c j)).cg (fun _ => by simp only [Vs,mul_sum]) (by simp only [MV,CM,cm,boe,Nu,r3,d2,dt,pc,PC,Ce])
lemma Sme (a c) : ip (ph b a) (ph b c)=Sm b a c := ipll (fun i I j J => (MOi B B I J 1 0 1 0).cg (by simp) rfl) _ _
end
lemma bes {f} (h : L2 f) : ∑ a ∈ range (nO 1), ip (ph 1 a) f^2≤ ip f f := by
  let c := fun a => ip (ph 1 a) f
  have p (a) (_ : a< nO 1) := (phH i3 a).l
  --> p : ∀ a < nO 1, L2 (ph 1 a)
  have l := L2.lin c p
  --> l : L2 (lin (nO 1) c (ph 1))
  have u := ((l.hi h).mul 2).le ((l.hi l).add (h.hi h)) fun x => by nlinarith [sq_nonneg (lin (nO 1) c (ph 1) x-f x)]
  --> u : 2 * ip (lin (nO 1) c (ph 1)) f ≤ ip (lin (nO 1) c (ph 1)) (lin (nO 1) c (ph 1)) + ip f f
  rw [ipl c p h,ipll fun i I j J => (p i I).hi (p j J)] at u
  --> u : 2 * ∑ i ∈ range (nO 1), c i * ip (ph 1 i) f ≤ ∑ i ∈ range (nO 1), c i * ∑ j ∈ range (nO 1), c j * ip (ph 1 i) (ph 1 j) + ip f f
  have v := f12 c
  simp +contextual only [mul_sub,sub_mul,sum_sub_distrib,mul_ite,ite_mul,mul_zero,zero_mul,sum_ite_eq,if_true,mul_one] at v
  --> v : 0 ≤ ∑ x ∈ range (nO 1), c x * c x - ∑ x ∈ range (nO 1), ∑ x_1 ∈ range (nO 1), c x * Sm 1 x x_1 * c x_1
  simp only [Sme i3,mul_sum,←mul_assoc] at u
  --> u : ∑ x ∈ range (nO 1), 2 * c x * ip (ph 1 x) f ≤ ∑ x ∈ range (nO 1), ∑ x_1 ∈ range (nO 1), c x * c x_1 * Sm 1 x x_1 + ip f f
  simp only [mul_right_comm _ (Sm ..)] at v
  --> v : 0 ≤ ∑ x ∈ range (nO 1), c x * c x - ∑ x ∈ range (nO 1), ∑ x_1 ∈ range (nO 1), c x * c x_1 * Sm 1 x x_1
  simp only [sq]; dsimp only [c] at u v; simp only [mul_assoc (2:ℝ),←mul_sum] at u; /-> v : 0 ≤ ∑ x ∈ range (nO 1), ip (ph 1 x) f * ip (ph 1 x) f - ∑ x ∈ range (nO 1), ∑ x_1 ∈ range (nO 1), ip (ph 1 x) f * ip (ph 1 x_1) f * Sm 1 x x_1;  u : 2 * ∑ i ∈ range (nO 1), ip (ph 1 i) f * ip (ph 1 i) f ≤ ∑ x ∈ range (nO 1), ∑ x_1 ∈ range (nO 1), ip (ph 1 x) f * ip (ph 1 x_1) f * Sm 1 x x_1 + ip f f  ⊢ ∑ x ∈ range (nO 1), ip (ph 1 x) f * ip (ph 1 x) f ≤ ip f f -/ linarith
def GS (s : ℝ) := ∑ t ∈ range nG, Gc t*exp (-Ga t*s)
lemma vsx {m} (h : 0≤ m) : ConvexOn ℝ Set.univ (vs m) := ⟨convex_univ,fun x _ y _ a b A B e => by
  --> ⊢ vs m (a • x + b • y) ≤ a • vs m x + b • vs m y
  simp only [vs,smul_eq_mul]; rw [mul_left_comm a,mul_left_comm b,←mul_add]
  --> ⊢ 2 / √π * ∫ (t : ℝ) in 0..m, rexp (-t ^ 2 * (a * x + b * y)) ≤ 2 / √π * ((a * ∫ (t : ℝ) in 0..m, rexp (-t ^ 2 * x)) + b * ∫ (t : ℝ) in 0..m, rexp (-t ^ 2 * y))
  refine mul_le_mul_of_nonneg_left ?_ (by positivity)
  --> ⊢ ∫ (t : ℝ) in 0..m, rexp (-t ^ 2 * (a * x + b * y)) ≤ (a * ∫ (t : ℝ) in 0..m, rexp (-t ^ 2 * x)) + b * ∫ (t : ℝ) in 0..m, rexp (-t ^ 2 * y)
  rw [←intervalIntegral.integral_const_mul,←intervalIntegral.integral_const_mul,←intervalIntegral.integral_add (by ii) (by ii)]
  --> ⊢ … ≤ ∫ (x_1 : ℝ) in 0..m, a * rexp (-x_1 ^ 2 * x) + b * rexp (-x_1 ^ 2 * y)
  refine intervalIntegral.integral_mono_on h (by ii) (by ii) fun t _ => ?_
  --> t : ℝ;  x✝ : t ∈ Set.Icc 0 m
  --> ⊢ rexp (-t ^ 2 * (a * x + b * y)) ≤ a * rexp (-t ^ 2 * x) + b * rexp (-t ^ 2 * y)
  refine le_trans (le_of_eq ?_) (convexOn_exp.2 (x:= -t^2*x) trivial (y:= -t^2*y) trivial A B e)
  --> ⊢ rexp (-t ^ 2 * (a * x + b * y)) = rexp (a • (-t ^ 2 * x) + b • (-t ^ 2 * y))
  simp only [smul_eq_mul]; congr 1; /-> ⊢ -t ^ 2 * (a * x + b * y) = a * (-t ^ 2 * x) + b * (-t ^ 2 * y) -/ ring⟩
lemma GSl {s} (h : 0≤ s) : vs 20000000 s≤ GS s := by
  obtain ⟨a,b,c,d,e,f⟩ := f11
  --> a : 0 < nG;  b : Ga 0 = 0;  c : Gs 0 = 0;  d : VS (Gs nT) ≤ Gc 0;  e : ∀ i < nG, 0 ≤ Ga i ∧ 0 ≤ Gc i
  --> f : ∀ i < nT, VS (Gs i) ≤ Gt (Gs i) (Gs i) ∧ VS (Gs (i + 1)) ≤ Gt (Gs i) (Gs (i + 1))
  simp only [VSe] at d f
  --> d : vs 20000000 (Gs nT) ≤ Gc 0
  --> f : ∀ i < nT, vs 20000000 (Gs i) ≤ Gt (Gs i) (Gs i) ∧ vs 20000000 (Gs (i + 1)) ≤ Gt (Gs i) (Gs (i + 1))
  have k : ∀ n≤ nT, s< Gs n → vs 20000000 s≤ GS s := by
    intro n; induction n with
    --> ⊢ 0 ≤ nT → s < Gs 0 → vs 20000000 s ≤ GS s
    | zero => intros; /-> a✝¹ : 0 ≤ nT;  a✝ : s < Gs 0 -/ linarith
    | succ n ih =>
      --> n : ℕ;  ih : n ≤ nT → s < Gs n → vs 20000000 s ≤ GS s
      --> ⊢ n + 1 ≤ nT → s < Gs (n + 1) → vs 20000000 s ≤ GS s
      intro N S
      --> N : n + 1 ≤ nT;  S : s < Gs (n + 1)
      rcases lt_or_ge s (Gs n) with l|l
      --> l : s < Gs n
      · exact ih (by omega) l
      --> l : Gs n ≤ s
      obtain ⟨p,q,P,Q,o,E⟩ := Icc_subset_segment (show s ∈ Set.Icc _ _ from ⟨l,S.le⟩)
      --> p q : ℝ;  P : 0 ≤ p;  Q : 0 ≤ q;  o : p + q = 1;  E : p • Gs n + q • Gs (n + 1) = s
      have v := (vsx (m:=20000000) (by simp)).2 (x:=Gs n) trivial (y:=Gs (n+1)) trivial P Q o
      --> v : vs 20000000 (p • Gs n + q • Gs (n + 1)) ≤ p • vs 20000000 (Gs n) + q • vs 20000000 (Gs (n + 1))
      rw [E] at v; simp only [smul_eq_mul] at v E
      --> E : p * Gs n + q * Gs (n + 1) = s
      --> v : vs 20000000 s ≤ p * vs 20000000 (Gs n) + q * vs 20000000 (Gs (n + 1))
      refine v.trans ((add_le_add (mul_le_mul_of_nonneg_left (f n N).1 P) (mul_le_mul_of_nonneg_left (f n N).2 Q)).trans ?_)
      --> ⊢ p * Gt (Gs n) (Gs n) + q * Gt (Gs n) (Gs (n + 1)) ≤ GS s
      simp only [Gt,mul_sum,←sum_add_distrib]; refine sle fun t T => ?_
      --> t : ℕ;  T : t < nG
      --> ⊢ p * (Gc t * (rexp (-Ga t * Gs n) * (1 - Ga t * (Gs n - Gs n)))) + q * (Gc t * (rexp (-Ga t * Gs n) * (1 - Ga t * (Gs (n + 1) - Gs n)))) ≤ Gc t * rexp (-Ga t * s)
      have := mul_le_mul_of_nonneg_left (mul_le_mul_of_nonneg_left (add_one_le_exp (-Ga t*s- -Ga t*Gs n)) (exp_pos (-Ga t*Gs n)).le) (e t T).2
      --> this : Gc t * (rexp (-Ga t * Gs n) * (-Ga t * s - -Ga t * Gs n + 1)) ≤ Gc t * (rexp (-Ga t * Gs n) * rexp (-Ga t * s - -Ga t * Gs n))
      rw [←exp_add,add_sub_cancel] at this
      --> this : Gc t * (rexp (-Ga t * Gs n) * (-Ga t * s - -Ga t * Gs n + 1)) ≤ Gc t * rexp (-Ga t * s)
      refine le_trans (le_of_eq ?_) this
      --> ⊢ … = Gc t * (rexp (-Ga t * Gs n) * (-Ga t * s - -Ga t * Gs n + 1))
      rw [←E,show p=1-q by linarith]; /-> ⊢ (1 - q) * … + … = Gc t * (rexp (-Ga t * Gs n) * (-Ga t * ((1 - q) * Gs n + q * Gs (n + 1)) - -Ga t * Gs n + 1)) -/ ring
  rcases lt_or_ge s (Gs nT) with l|l
  --> l : s < Gs nT
  · exact k _ le_rfl l
  --> l : Gs nT ≤ s
  refine ((vsa (by simp) l).trans d).trans (le_trans ?_ (single_le_sum (fun t T => mul_nonneg (e t (mem_range.1 T)).2 (exp_pos _).le) (mem_range.2 a)))
  --> ⊢ Gc 0 ≤ Gc 0 * rexp (-Ga 0 * s)
  simp [b]
def GV (x : X) := ∑ n ∈ range 6, GS (d2 x (Nu n))
lemma VGi (i) (I : i< nP 0) (j) (J : j< nP 0) : HI (fun x => pr 0 i x*pr 0 j x*(GV x*Vs x)) (VG i j) := by
  have p := add_pos (alp o3 I) (alp o3 J)
  --> p : 0 < al 0 i + al 0 j
  have q (t T) := add_pos_of_pos_of_nonneg p (f11.2.2.2.2.1 t T).1
  --> q : ∀ t < nG, 0 < al 0 i + al 0 j + Ga t
  let P := pc (al 0 i) (al 0 j) (Ce 0 i) (Ce 0 j)
  refine ((HI.rs (n:=6) fun n _ => HI.rs fun t T => ((HI.rs (n:=6) fun m _ => gvs (m:=20000000) (q t T) (by simp) (pc (al 0 i+al 0 j) (Ga t) P (Nu n)) (Nu m) 0 1 0).mul (pk (al 0 i+al 0 j) (Ga t) P (Nu n))).mul (Gc t)).mul (PK 0 i 0 j)).cg (fun x => ?_) ?_
  --> x : X
  --> ⊢ PK 0 i 0 j * ∑ i_1 ∈ range 6, ∑ i_2 ∈ range nG, Gc i_2 * (pk (al 0 i + al 0 j) (Ga i_2) P (Nu i_1) * ∑ i_3 ∈ range 6, ga (al 0 i + al 0 j + Ga i_2) (pc (al 0 i + al 0 j) (Ga i_2) P (Nu i_1)) x * (1 + 0 * d2 x 0) * vs 20000000 (d2 x (Nu i_3))) = pr 0 i x * pr 0 j x * (GV x * Vs x)
  · rw [prm o3 o3 I J,mul_assoc (PK ..),GV,sum_mul]; congr 1; rw [mul_sum]; refine sc fun n _ => ?_
    --> n : ℕ;  x✝ : n < 6
    --> ⊢ ∑ i_1 ∈ range nG, Gc i_1 * (pk (al 0 i + al 0 j) (Ga i_1) P (Nu n) * ∑ i_2 ∈ range 6, ga (al 0 i + al 0 j + Ga i_1) (pc (al 0 i + al 0 j) (Ga i_1) P (Nu n)) x * (1 + 0 * d2 x 0) * vs 20000000 (d2 x (Nu i_2))) = ga (al 0 i + al 0 j) (pc (al 0 i) (al 0 j) (Ce 0 i) (Ce 0 j)) x * (GS (d2 x (Nu n)) * Vs x)
    rw [GS,sum_mul,mul_sum]; refine sc fun t T => ?_
    --> t : ℕ;  T : t < nG
    --> ⊢ Gc t * (pk (al 0 i + al 0 j) (Ga t) P (Nu n) * ∑ i_1 ∈ range 6, ga (al 0 i + al 0 j + Ga t) (pc (al 0 i + al 0 j) (Ga t) P (Nu n)) x * (1 + 0 * d2 x 0) * vs 20000000 (d2 x (Nu i_1))) = … * (Gc t * rexp (-Ga t * d2 x (Nu n)) * Vs x)
    have := gmul (q t T) P (Nu n) x
    --> this : ga (al 0 i + al 0 j) P x * ga (Ga t) (Nu n) x = pk (al 0 i + al 0 j) (Ga t) P (Nu n) * ga (al 0 i + al 0 j + Ga t) (pc (al 0 i + al 0 j) (Ga t) P (Nu n)) x
    rw [←mul_sum,←Vs,←ga]; /-> ⊢ Gc t * (… * (… * Vs x)) = … * (Gc t * ga (Ga t) (Nu n) x * Vs x) -/ linear_combination -(Gc t*Vs x)*this
  --> ⊢ PK 0 i 0 j * ∑ i_1 ∈ range 6, ∑ i_2 ∈ range nG, Gc i_2 * (pk (al 0 i + al 0 j) (Ga i_2) P (Nu i_1) * ∑ i_3 ∈ range 6, cm (al 0 i + al 0 j + Ga i_2) (20000000 / √(al 0 i + al 0 j + Ga i_2 + 20000000 ^ 2)) 1 0 (d2 (pc (al 0 i + al 0 j) (Ga i_2) P (Nu i_1)) (Nu i_3)) (d2 (pc (al 0 i + al 0 j) (Ga i_2) P (Nu i_1)) 0) (dt (pc (al 0 i + al 0 j) (Ga i_2) P (Nu i_1)) (Nu i_3) 0)) = VG i j
  · simp only [VG,cm,zero_mul,add_zero,sub_zero,one_mul]
    simp only [V0,F0e,r3,pk,d2,pc,P,PC,Ce,Nu]
def tp (j : ℕ) (x : X) := pr 0 j x*(t0 j+t1 j*d2 x (Ce 0 j))-Vs x*pr 0 j x
def hh (c : ℕ) := lin (nP 0) (Co 0 c) tp
def Hu (c : ℕ) (x : X) := hh c x+so c*ph 0 c x
lemma tpL (j) (J : j< nP 0) : L2 (tp j) := (gT (alp o3 J) ..).sub (Vsb.mul (prL o3 J))
lemma hhL (c) : L2 (hh c) := L2.lin _ tpL
lemma HuL (c) : L2 (Hu c) := (hhL c).add ((phH o3 c).l.sm _)
lemma Hme {b} (B : b<3) (a c) : ip (ph b a) (Hu c)=Hm b a c := by
  have : Hu c=lin (nP 0) (Co 0 c) fun j x => tp j x+so c*pr 0 j x := by
    ext x; simp only [Hu,hh,ph,lin,mul_sum,←sum_add_distrib]; /-> x : X  ⊢ ∑ x_1 ∈ range (nP 0), (Co 0 c x_1 * tp x_1 x + so c * (Co 0 c x_1 * pr 0 x_1 x)) = ∑ x_1 ∈ range (nP 0), Co 0 c x_1 * (tp x_1 x + so c * pr 0 x_1 x) -/ exact sc fun _ _ => by ring
  rw [this]
  --> ⊢ ip (ph b a) (lin (nP 0) (Co 0 c) fun j x => tp j x + so c * pr 0 j x) = Hm b a c
  exact ipll (v:=fun i j => Hp b i j+so c*Hs b i j) (fun i I j J => (((MOi B o3 I J 1 0 (t0 j) (t1 j)).sub (MVi B o3 I J 1 0)).add ((MOi B o3 I J 1 0 1 0).mul (so c))).cg (fun x => by unfold tp; ring) (by simp only [Hp,Hs,if_pos I])) _ _
def W2 (a c : ℕ) := Wm a c+so a*Hm 0 a c+so c*Hm 0 c a-so a*so c*Sm 0 a c
lemma W2i {a c} (A : a< nO 0) (C : c< nO 0) : HI (fun x => ph 0 a x*ph 0 c x*((GV x-Vs x)*Vs x)) (W2 a c-ip (Hu a) (Hu c)) := by
  have u := wfold o3 A C VGi fun g G x => by simp only [GV,Vs,rfV G]
  --> u : HI (fun x => ph 0 a x * ph 0 c x * (GV x * Vs x)) (if xr (lb 0 a) (lb 0 c) = 0 then ∑ r ∈ range (nR 0), dn 0 a c r * VG (rI 0 r) (rJ 0 r) else 0)
  have v := HI.ll (f:=pr 0) (g:=pr 0) (w:=fun x => -Vs x^2) (v:=fun i j => (Wp i j-Wv i j-Wv j i)-ip (tp i) (tp j)) (fun i I j J => ((((MOi o3 o3 I J (t0 i) (t1 i) (t0 j) (t1 j)).sub (MVi o3 o3 I J (t0 j) (t1 j))).sub (MVi o3 o3 J I (t0 i) (t1 i))).sub ((tpL i I).hi (tpL j J))).cg (fun x => by unfold tp; ring) rfl) (Co 0 a) (Co 0 c)
  --> v : HI (fun x => lin (nP 0) (Co 0 a) (pr 0) x * lin (nP 0) (Co 0 c) (pr 0) x * -Vs x ^ 2) (∑ i ∈ range (nP 0), Co 0 a i * ∑ j ∈ range (nP 0), Co 0 c j * (Wp i j - Wv i j - Wv j i - ip (tp i) (tp j)))
  simp only [mul_sub _ _ (ip ..),sum_sub_distrib,mul_sub _ (Finset.sum ..)] at v
  --> v : HI … (∑ x ∈ range (nP 0), Co 0 a x * ∑ x_1 ∈ range (nP 0), Co 0 c x_1 * (Wp x x_1 - Wv x x_1 - Wv x_1 x) - ∑ x ∈ range (nP 0), Co 0 a x * ∑ x_1 ∈ range (nP 0), Co 0 c x_1 * ip (tp x) (tp x_1))
  rw [←ipll fun i I j J => (tpL i I).hi (tpL j J)] at v
  --> v : HI … (… - ip (lin (nP 0) (Co 0 a) tp) (lin (nP 0) (Co 0 c) tp))
  have p (a) := (phH o3 a).l
  --> p : ∀ (a : ℕ), L2 (ph 0 a)
  have w : ip (Hu a) (Hu c)=_ := (((((hhL a).hi (hhL c)).add (((p a).hi (HuL c)).mul (so a))).add (((p c).hi (HuL a)).mul (so c))).sub (((p a).hi (p c)).mul (so a*so c)) |>.cg (fun x => by unfold Hu; ring) rfl).2
  --> w : ip (Hu a) (Hu c) = ip (hh a) (hh c) + so a * ip (ph 0 a) (Hu c) + so c * ip (ph 0 c) (Hu a) - so a * so c * ip (ph 0 a) (ph 0 c)
  refine (u.add v).cg (fun x => by unfold ph; ring) ?_
  --> ⊢ (if xr (lb 0 a) (lb 0 c) = 0 then ∑ r ∈ range (nR 0), dn 0 a c r * VG (rI 0 r) (rJ 0 r) else 0) + (∑ x ∈ range (nP 0), Co 0 a x * ∑ x_1 ∈ range (nP 0), Co 0 c x_1 * (Wp x x_1 - Wv x x_1 - Wv x_1 x) - ip (lin (nP 0) (Co 0 a) tp) (lin (nP 0) (Co 0 c) tp)) = W2 a c - ip (Hu a) (Hu c)
  simp only [w,W2,Wm,Wq,VGr,Hme o3,Sme o3,hh]; /-> ⊢ … = (∑ i ∈ range (nP 0), Co 0 a i * ∑ j ∈ range (nP 0), Co 0 c j * (Wp i j - Wv i j - Wv j i) + if xr (lb 0 a) (lb 0 c) = 0 then ∑ r ∈ range (nR 0), dn 0 a c r * VG (rI 0 r) (rJ 0 r) else 0) + so a * Hm 0 a c + so c * Hm 0 c a - so a * so c * Sm 0 a c - (ip (lin (nP 0) (Co 0 a) tp) (lin (nP 0) (Co 0 c) tp) + so a * Hm 0 a c + so c * Hm 0 c a - so a * so c * Sm 0 a c) -/ ring
def Q0 (f : X → ℝ) (d) (g : X → ℝ) (e) := 0.499997*kn d e+0.604*ip f g-ip f fun x => Vs x*g x
lemma Q0l {n f g e} {d : ℕ → Fin 3 → X → ℝ} (c) (h : ∀ i< n, H1 (f i) (d i)) (k : H1 g e) : Q0 (lin n c f) (fun k => lin n c (d · k)) g e=∑ i ∈ range n, c i*Q0 (f i) (d i) g e := by
  simp only [Q0,kn,Fin.sum_univ_three,ipl c (fun i I => (h i I).l) k.l,ipl c (fun i I => (h i I).l) (Vsb.mul k.l),fun j => ipl c (fun i I => (h i I).m j) (k.m j),mul_sum,←sum_add_distrib,←sum_sub_distrib]
  --> ⊢ ∑ x ∈ range n, (0.499997 * (c x * ip (d x 0) (e 0) + c x * ip (d x 1) (e 1) + c x * ip (d x 2) (e 2)) + 0.604 * (c x * ip (f x) g) - c x * ip (f x) fun x => Vs x * g x) = ∑ x ∈ range n, c x * (0.499997 * (ip (d x 0) (e 0) + ip (d x 1) (e 1) + ip (d x 2) (e 2)) + 0.604 * ip (f x) g - ip (f x) fun x => Vs x * g x)
  exact sc fun _ _ => by ring
def Q1 (f d g e) := Q0 f d g e+0.014*ip (Po f) (Po g)
lemma Q1i {f d g e} (h : H1 f d) (k : H1 g e) : HI (fun x => 0.499997*∑ k, d k x*e k x+0.604*(f x*g x)-f x*(Vs x*g x)+0.014*(Po f x*Po g x)) (Q1 f d g e) :=
  ((((h.hi k).mul _).add ((h.l.hi k.l).mul _)).sub (h.l.hi (Vsb.mul k.l))).add ((h.l.po.hi k.l.po).mul _)
lemma Q1u {f d} (h : H1 f d) (c) : Q1 (lin (nO 0) c (ph 0)) (fun k => lin (nO 0) c (pd 0 · k)) f d=ip (lin (nO 0) c Hu) f := by
  have p (a) (_ : a< nO 0) := (phH o3 a).l
  --> p : ∀ a < nO 0, L2 (ph 0 a)
  have u : ip _ _=_ := ((h.l.po.hi (L2.lin c p)).po (l:=2) fun x => by simp [Po,sg]; ring).2
  --> u : ip (Po f) (Po (lin (nO 0) c (ph 0))) = od 2 * ip (Po f) (lin (nO 0) c (ph 0))
  rw [Q1,Q0l c (fun a _ => phH o3 a) h,ipc,u,ipc,ipl c p h.l.po,ipl c (fun a _ => HuL a) h.l,mul_sum,mul_sum,←sum_add_distrib]
  --> ⊢ ∑ x ∈ range (nO 0), (c x * Q0 (ph 0 x) (pd 0 x) f d + 14e-3 * (od 2 * (c x * ip (ph 0 x) (Po f)))) = ∑ i ∈ range (nO 0), c i * ip (Hu i) f
  refine sc fun a A => ?_
  --> a : ℕ;  A : a < nO 0
  --> ⊢ c a * Q0 (ph 0 a) (pd 0 a) f d + 14e-3 * (od 2 * (c a * ip (ph 0 a) (Po f))) = c a * ip (Hu a) f
  have v : ip _ _=_ := (((p a A).hi h.l).po (phg o3 A (by omega))).2
  --> v : ip (ph 0 a) (Po f) = od (lb 0 a) * ip (ph 0 a) f
  have w : ip (Hu a) f=_ := ((((hhL a).hi h.l).add (((p a A).hi h.l).mul (so a))).cg (fun x => by unfold Hu; ring) rfl).2
  --> w : ip (Hu a) f = ip (hh a) f + so a * ip (ph 0 a) f
  have : Q0 (ph 0 a) (pd 0 a) f d=ip (hh a) f := by
    rw [hh,ipl _ tpL h.l]; refine (Q0l _ (fun i I => gH (alp o3 I) _) h).trans (sc fun i I => congrArg _ (Eq.symm ?_))
    --> i : ℕ;  I : i < nP 0  ⊢ ip (tp i) f = Q0 (ga (al 0 i) (Ce 0 i)) (gd (al 0 i) (Ce 0 i)) f d
    exact (((((gK (alp o3 I) (Ce 0 i) h).mul 0.499997).add (((prL o3 I).hi h.l).mul 0.604)).sub ((prL o3 I).hi (Vsb.mul h.l))).cg (fun x => by simp only [tp,pr,t0,t1]; ring) rfl).2
  rw [v,w,this,show od 2=1 by norm_num [od,sg],so]; /-> ⊢ c a * ip (hh a) f + 14e-3 * (1 * (c a * (od (lb 0 a) * ip (ph 0 a) f))) = c a * (ip (hh a) f + 14e-3 * od (lb 0 a) * ip (ph 0 a) f) -/ ring
lemma zla {f g} (h : L2 f) (k : L2 g) (c t) : zl t (fun x => f x+c*g x)=zl t f+c*zl t g := by
  have hm (m) : cf (fun x => f x+c*g x) m=cf f m+c*cf g m :=
    (bhi ((h.add (k.sm c)).1.mul (ebc m))).2.symm.trans (((bhi (h.1.mul (ebc m))).add ((bhi (k.1.mul (ebc m))).mul c)).cg (fun x => by simp; ring) rfl).2
  simp only [zl,hm,mul_sum,←sum_add_distrib]; /-> ⊢ ∑ x ∈ range (nM (lb 0 t)), Z t x * (dg (lb 0 t) x * (cf f (Md ⟨lb 0 t, x⟩) + c * cf g (Md ⟨lb 0 t, x⟩)) / Nn (Md ⟨lb 0 t, x⟩)) = ∑ x ∈ range (nM (lb 0 t)), (Z t x * (dg (lb 0 t) x * cf f (Md ⟨lb 0 t, x⟩) / Nn (Md ⟨lb 0 t, x⟩)) + c * (Z t x * (dg (lb 0 t) x * cf g (Md ⟨lb 0 t, x⟩) / Nn (Md ⟨lb 0 t, x⟩)))) -/ exact sc fun _ _ => by ring
lemma zll (n c t) : zl t (lin n c (ph 0))=∑ a ∈ range n, zl t (ph 0 a)*c a := by
  induction n with
  --> ⊢ zl t (lin 0 c (ph 0)) = ∑ a ∈ range 0, zl t (ph 0 a) * c a
  | zero => simp [zl,cf,lin,Bi]
  --> ih : zl t (lin n c (ph 0)) = ∑ a ∈ range n, zl t (ph 0 a) * c a
  --> ⊢ zl t (lin (n + 1) c (ph 0)) = ∑ a ∈ range (n + 1), zl t (ph 0 a) * c a
  | succ n ih => rw [sum_range_succ,←ih,mul_comm,←zla (L2.lin c fun a _ => (phH o3 a).l) (phH o3 n).l]; congr 1; ext x; /-> x : X  ⊢ lin (n + 1) c (ph 0) x = lin n c (ph 0) x + c n * ph 0 n x -/ exact sum_range_succ ..
def qf (n : ℕ) (A : ℕ → ℕ → ℝ) (c : ℕ → ℝ) := ∑ i ∈ range n, ∑ j ∈ range n, c i*A i j*c j
lemma qfe (n A c) : ∑ i ∈ range n, c i*∑ j ∈ range n, c j*A i j=qf n A c := by
  simp only [mul_sum]; /-> ⊢ ∑ x ∈ range n, ∑ i ∈ range n, c x * (c i * A x i) = qf n A c -/ exact sc fun _ _ => sc fun _ _ => by ring
lemma leh {f d} (h : H1 f d) : 0≤ Q0 f d f d+(0.014+de)*ip f f+3*qf (nO 1) Am fun a => ip (ph 1 a) f := by
  have U (c) := H1.lin (n:=nO 0) c fun a _ => phH o3 a
  --> U : ∀ (c : ℕ → ℝ), H1 (lin (nO 0) c (ph 0)) fun k => lin (nO 0) c fun x => pd 0 x k
  have cn {f d} (h : H1 f d) (z : ∀ t< nO 0, zl t f=0) : 0≤ Q1 f d f d := by
    have := cnt h z; /-> this : 0 ≤ 0.499997 * kn d d + 0.604 * ip f f - ip (fun x => Vs x * f x) f + 14e-3 * ip (Po f) (Po f) -/ rwa [ipc (fun x => Vs x*f x)] at this
  have uu (c) := (Q1u (U c) c).trans ((ipc ..).trans (ipll (fun a _ b _ => (phH o3 a).l.hi (HuL b)) c c))
  --> uu : ∀ (c : ℕ → ℝ), (Q1 (lin (nO 0) c (ph 0)) (fun k => lin (nO 0) c fun x => pd 0 x k) (lin (nO 0) c (ph 0)) fun k => lin (nO 0) c fun x => pd 0 x k) = ∑ i ∈ range (nO 0), c i * ∑ j ∈ range (nO 0), c j * ip (ph 0 i) (Hu j)
  simp only [Hme o3,qfe] at uu
  --> uu : ∀ (c : ℕ → ℝ), … = qf (nO 0) (Hm 0) c
  obtain ⟨c,hc⟩ : ∃ c, ∀ t< nO 0, zl t (lin (nO 0) c (ph 0))= -zl t f := by
    let M := Matrix.mulVecLin (Matrix.of fun t a : Fin (nO 0) => zl t (ph 0 a))
    let e (v : Fin (nO 0) → ℝ) (a : ℕ) := if h : a< nO 0 then v ⟨a,h⟩ else 0
    have k (v t T) : zl t (lin (nO 0) (e v) (ph 0))=M v ⟨t,T⟩ := by simp [zll,sum_range,M,e,Matrix.mulVec,dotProduct]
    have : Function.Injective M := (injective_iff_map_eq_zero _).2 fun v z => by
      --> v : Fin (nO 0) → ℝ;  z : M v = 0  ⊢ v = 0
      have a := cn (U (e v)) fun t T => by rw [k v t T,z]; /-> t : ℕ;  T : t < nO 0  ⊢ 0 ⟨t, T⟩ = 0 -/ rfl
      --> a : 0 ≤ Q1 (lin (nO 0) (e v) (ph 0)) (fun k => lin (nO 0) (e v) fun x => pd 0 x k) (lin (nO 0) (e v) (ph 0)) fun k => lin (nO 0) (e v) fun x => pd 0 x k
      rw [uu,qf] at a
      have b := f13.2 (e v)
      simp +contextual only [mul_sub,sub_mul,sum_sub_distrib,mul_ite,ite_mul,mul_zero,zero_mul,sum_ite_eq,if_true,mul_neg,neg_mul,sum_neg_distrib] at b
      --> b : 0 ≤ -∑ x ∈ range (nO 0), ∑ x_1 ∈ range (nO 0), e v x * Hm 0 x x_1 * e v x_1 - ∑ x ∈ range (nO 0), e v x * 1e-5 * e v x
      have n (i) (_ : i ∈ range (nO 0)) : 0≤ e v i*0.00001*e v i := by nlinarith [sq_nonneg (e v i)]
      ext i
      --> i : Fin (nO 0)  ⊢ v i = 0 i
      have s := single_le_sum n (mem_range.2 i.2)
      --> s : e v ↑i * 1e-5 * e v ↑i ≤ ∑ x ∈ range (nO 0), e v x * 1e-5 * e v x
      have : e v i=0 := by nlinarith
      simpa [e] using this
    obtain ⟨v,z⟩ := LinearMap.surjective_of_injective this fun t => -zl t f
    --> v : Fin (nO 0) → ℝ;  z : M v = fun t => -zl (↑t) f
    exact ⟨e v,fun t T => by rw [k v t T,z]⟩
  have a := cn (h.add (U c)) fun t T => by simpa [hc t T] using zla h.l (U c).l 1 t
  --> a : 0 ≤ Q1 (fun x => f x + lin (nO 0) c (ph 0) x) (fun k x => d k x + lin (nO 0) c (fun x => pd 0 x k) x) (fun x => f x + lin (nO 0) c (ph 0) x) fun k x => d k x + lin (nO 0) c (fun x => pd 0 x k) x
  have a2 := (Q1i (h.add (U c)) (h.add (U c))).le (((Q1i h h).add ((Q1i (U c) h).mul 2)).add (Q1i (U c) (U c))) fun x => by simp only [Po,Fin.sum_univ_three]; apply le_of_eq; /-> x : X  ⊢ (long) -/ ring
  --> a2 : (Q1 (fun x => f x + lin (nO 0) c (ph 0) x) (fun k x => d k x + lin (nO 0) c (fun x => pd 0 x k) x) (fun x => f x + lin (nO 0) c (ph 0) x) fun k x => d k x + lin (nO 0) c (fun x => pd 0 x k) x) ≤ Q1 f d f d + 2 * Q1 (lin (nO 0) c (ph 0)) (fun k => lin (nO 0) c fun x => pd 0 x k) f d + Q1 (lin (nO 0) c (ph 0)) (fun k => lin (nO 0) c fun x => pd 0 x k) (lin (nO 0) c (ph 0)) fun k => lin (nO 0) c fun x => pd 0 x k
  rw [uu,Q1u h] at a2
  --> a2 : … ≤ Q1 f d f d + 2 * ip (lin (nO 0) c Hu) f + qf (nO 0) (Hm 0) c
  have W := L2.lin (n:=nO 0) c fun a _ => HuL a
  --> W : L2 (lin (nO 0) c Hu)
  have w : ip (lin (nO 0) c Hu) (lin (nO 0) c Hu)≤ qf (nO 0) W2 c := by
    have k := HI.ll (fun a A b B => W2i (a:=a) (c:=b) A B) c c
    --> k : HI (fun x => lin (nO 0) c (ph 0) x * lin (nO 0) c (ph 0) x * ((GV x - Vs x) * Vs x)) (∑ i ∈ range (nO 0), c i * ∑ j ∈ range (nO 0), c j * (W2 i j - ip (Hu i) (Hu j)))
    have := (k.mul 0).le k fun x => by
      --> x : X
      --> ⊢ 0 * (lin (nO 0) c (ph 0) x * lin (nO 0) c (ph 0) x * ((GV x - Vs x) * Vs x)) ≤ lin (nO 0) c (ph 0) x * lin (nO 0) c (ph 0) x * ((GV x - Vs x) * Vs x)
      rw [zero_mul]; /-> ⊢ 0 ≤ lin (nO 0) c (ph 0) x * lin (nO 0) c (ph 0) x * ((GV x - Vs x) * Vs x) -/ exact mul_nonneg (mul_self_nonneg _) (mul_nonneg (sub_nonneg.2 (sle fun _ _ => GSl (d2n ..))) (snn fun _ _ => vsn (by simp) _))
    --> this : 0 * ∑ i ∈ range (nO 0), c i * ∑ j ∈ range (nO 0), c j * (W2 i j - ip (Hu i) (Hu j)) ≤ ∑ i ∈ range (nO 0), c i * ∑ j ∈ range (nO 0), c j * (W2 i j - ip (Hu i) (Hu j))
    rw [ipll fun a _ b _ => (HuL a).hi (HuL b),←qfe _ W2]; /-> ⊢ ∑ i ∈ range (nO 0), c i * ∑ j ∈ range (nO 0), c j * ip (Hu i) (Hu j) ≤ ∑ i ∈ range (nO 0), c i * ∑ j ∈ range (nO 0), c j * W2 i j -/ simpa [mul_sub] using this
  have q (k) : ip (ph 1 k) (lin (nO 0) c Hu)=∑ a ∈ range (nO 0), c a*Hm 1 k a := by
    rw [ipc,ipl c (fun a _ => HuL a) (phH i3 k).l]; /-> ⊢ ∑ i ∈ range (nO 0), c i * ip (Hu i) (ph 1 k) = ∑ a ∈ range (nO 0), c a * Hm 1 k a -/ simp only [ipc (Hu _),Hme i3]
  generalize lin (nO 0) c Hu=g at *
  --> g : X → ℝ;  a2 : … ≤ Q1 f d f d + 2 * ip g f + qf (nO 0) (Hm 0) c;  W : L2 g
  --> w : ip g g ≤ qf (nO 0) W2 c;  q : ∀ (k : ℕ), ip (ph 1 k) g = ∑ a ∈ range (nO 0), c a * Hm 1 k a
  have G := W.add (h.l.sm (-de))
  --> G : L2 fun x => g x + -de * f x
  have b := (bes G).trans ((G.hi G).le (((W.hi W).add ((W.hi h.l).mul (2* -de))).add ((h.l.hi h.l).mul (de^2))) fun x => le_of_eq (by ring))
  --> b : ∑ a ∈ range (nO 1), (ip (ph 1 a) fun x => g x + -de * f x) ^ 2 ≤ ip g g + 2 * -de * ip g f + de ^ 2 * ip f f
  have e (k) : ip (ph 1 k) (fun x => g x+ -de*f x)=_ := ((((phH i3 k).l.hi W).add (((phH i3 k).l.hi h.l).mul (-de))).cg (fun x => by ring) rfl).2
  --> e : ∀ (k : ℕ), (ip (ph 1 k) fun x => g x + -de * f x) = ip (ph 1 k) g + -de * ip (ph 1 k) f
  rw [sc (g:=fun k => ip (ph 1 k) g^2+2* -de*(ip (ph 1 k) f*ip (ph 1 k) g)+de^2*ip (ph 1 k) f^2) fun k _ => by rw [e]; ring] at b
  --> b : ∑ i ∈ range (nO 1), (ip (ph 1 i) g ^ 2 + 2 * -de * (ip (ph 1 i) f * ip (ph 1 i) g) + de ^ 2 * ip (ph 1 i) f ^ 2) ≤ …
  have E := h.l.sub h.l.po
  --> E : L2 fun x => f x - Po f x
  have o := (bes E).trans ((E.hi E).le (((h.l.hi h.l).sub ((h.l.po.hi h.l).mul 2)).add (h.l.po.hi h.l.po)) fun x => le_of_eq (by ring))
  --> o : ∑ a ∈ range (nO 1), (ip (ph 1 a) fun x => f x - Po f x) ^ 2 ≤ ip f f - 2 * ip (Po f) f + ip (Po f) (Po f)
  have u : ip _ _=_ := ((h.l.po.hi h.l).po (l:=2) fun x => by simp [Po,sg]; ring).2
  --> u : ip (Po f) (Po f) = od 2 * ip (Po f) f
  rw [show od 2=1 by norm_num [od,sg]] at u
  --> u : ip (Po f) (Po f) = 1 * ip (Po f) f
  rw [sc (g:=fun k => (1-od (lb 1 k))*ip (ph 1 k) f^2) fun k K => by
    --> k : ℕ;  K : k < nO 1
    --> ⊢ (ip (ph 1 k) fun x => f x - Po f x) ^ 2 = (1 - od (lb 1 k)) * ip (ph 1 k) f ^ 2
    have p := (phH i3 k).l.hi h.l
    --> p : HI (fun x => ph 1 k x * f x) (ip (ph 1 k) f)
    have : ip (ph 1 k) (fun x => f x-Po f x)=_ := ((p.sub (p.po (phg i3 K (by omega)))).cg (fun x => by ring) rfl).2
    --> this : (ip (ph 1 k) fun x => f x - Po f x) = ip (ph 1 k) f - od (lb 1 k) * ip (ph 1 k) f
    rw [this,od]; rcases sgc (lb 1 k) 2 with s|s <;> rw [s] <;> ring] at o
  --> o : ∑ i ∈ range (nO 1), (1 - od (lb 1 i)) * ip (ph 1 i) f ^ 2 ≤ ip f f - 2 * ip (Po f) f + ip (Po f) (Po f)
  have m : 0≤ qf (nO 0) LM c+(-2*∑ k ∈ range (nO 1), ip (ph 1 k) f*ip (ph 1 k) g+3*qf (nO 1) Am (fun a => ip (ph 1 a) f)+de*∑ k ∈ range (nO 1), ip (ph 1 k) f^2+0.014*∑ k ∈ range (nO 1), (1-od (lb 1 k))*ip (ph 1 k) f^2) := by
    refine (f14 fun a => if a< nO 0 then c a else ip (ph 1 (a-nO 0)) f).trans_eq ?_
    --> ⊢ (∑ i ∈ range (nO 0 + nO 1), ∑ j ∈ range (nO 0 + nO 1), (if i < nO 0 then c i else ip (ph 1 (i - nO 0)) f) * (fun a c => if a < nO 0 then if c < nO 0 then LM a c else 0 else if c < nO 0 then -2 * Hm 1 (a - nO 0) c else 3 * Am (a - nO 0) (c - nO 0) + if a = c then de + 14e-3 * (1 - od (lb 1 (a - nO 0))) else 0) i j * if j < nO 0 then c j else ip (ph 1 (j - nO 0)) f) = …
    rw [sum_range_add]; congr 1
    --> ⊢ (∑ x ∈ range (nO 0), ∑ j ∈ range (nO 0 + nO 1), (if x < nO 0 then c x else ip (ph 1 (x - nO 0)) f) * … x j * …) = qf (nO 0) LM c
    · refine sc fun a A => ?_
      --> a : ℕ;  A : a < nO 0
      --> ⊢ (∑ j ∈ range (nO 0 + nO 1), (if a < nO 0 then c a else ip (ph 1 (a - nO 0)) f) * … a j * …) = ∑ j ∈ range (nO 0), c a * LM a j * c j
      rw [sum_range_add]; simp [A,sum_range]
    --> ⊢ (∑ x ∈ range (nO 1), ∑ j ∈ range (nO 0 + nO 1), (if nO 0 + x < nO 0 then c (nO 0 + x) else ip (ph 1 (nO 0 + x - nO 0)) f) * … (nO 0 + x) j * …) = … + …
    · simp only [qf]; rw [mul_sum,mul_sum,mul_sum,mul_sum]; simp only [←sum_add_distrib]; refine sc fun a A => ?_
      --> a : ℕ;  A : a < nO 1  ⊢ (long)
      rw [sum_range_add,sc (g:=fun j => -2*(ip (ph 1 a) f*(c j*Hm 1 a j))) fun j J => by simp [J]; /-> j : ℕ;  J : j < nO 0  ⊢ ip (ph 1 a) f * (2 * Hm 1 a j) * c j = 2 * (ip (ph 1 a) f * (c j * Hm 1 a j)) -/ ring,
        sc (n:=nO 1) (g:=fun j => 3*(ip (ph 1 a) f*Am a j*ip (ph 1 j) f)+if a=j then (de+0.014*(1-od (lb 1 a)))*ip (ph 1 a) f^2 else 0) fun j J => by by_cases e : a=j <;> simp [e] <;> ring]
      --> ⊢ ∑ i ∈ range (nO 0), -2 * (ip (ph 1 a) f * (c i * Hm 1 a i)) + ∑ i ∈ range (nO 1), (3 * (ip (ph 1 a) f * Am a i * ip (ph 1 i) f) + if a = i then (de + 14e-3 * (1 - od (lb 1 a))) * ip (ph 1 a) f ^ 2 else 0) = -2 * (ip (ph 1 a) f * ip (ph 1 a) g) + 3 * ∑ x ∈ range (nO 1), ip (ph 1 a) f * Am a x * ip (ph 1 x) f + de * ip (ph 1 a) f ^ 2 + 14e-3 * ((1 - od (lb 1 a)) * ip (ph 1 a) f ^ 2)
      simp only [sum_add_distrib,←mul_sum,sum_ite_eq,mem_range,A,if_true,q]; /-> ⊢ -2 * (ip (ph 1 a) f * ∑ i ∈ range (nO 0), c i * Hm 1 a i) + (3 * ∑ i ∈ range (nO 1), ip (ph 1 a) f * Am a i * ip (ph 1 i) f + …) = -2 * (ip (ph 1 a) f * ∑ i ∈ range (nO 0), c i * Hm 1 a i) + 3 * ∑ i ∈ range (nO 1), ip (ph 1 a) f * Am a i * ip (ph 1 i) f + de * ip (ph 1 a) f ^ 2 + … -/ ring
  have l : qf (nO 0) LM c= -qf (nO 0) (Hm 0) c-(qf (nO 0) W2 c-∑ k ∈ range (nO 1), ip (ph 1 k) g^2)/de := by
    simp only [q,sq,sum_mul_sum]; simp only [sum_comm (s:=range (nO 1)) (t:=range (nO 0))]
    --> ⊢ qf (nO 0) LM c = -qf (nO 0) (Hm 0) c - (qf (nO 0) W2 c - ∑ x ∈ range (nO 0), ∑ y ∈ range (nO 0), ∑ x_1 ∈ range (nO 1), c x * Hm 1 x_1 x * (c y * Hm 1 x_1 y)) / de
    simp only [qf,←sum_neg_distrib,←sum_sub_distrib,sum_div]; refine sc fun a _ => sc fun b _ => ?_
    --> a : ℕ;  x✝¹ : a < nO 0;  b : ℕ;  x✝ : b < nO 0
    --> ⊢ c a * LM a b * c b = -(c a * Hm 0 a b * c b) - (c a * W2 a b * c b - ∑ x ∈ range (nO 1), c a * Hm 1 x a * (c b * Hm 1 x b)) / de
    simp only [mul_mul_mul_comm (c a) _ (c b),←mul_sum,LM,W2]; /-> ⊢ c a * (-Hm 0 a b - (Wm a b + so a * Hm 0 a b + so b * Hm 0 b a - so a * so b * Sm 0 a b - ∑ k ∈ range (nO 1), Hm 1 k a * Hm 1 k b) / de) * c b = -(c a * Hm 0 a b * c b) - (c a * (Wm a b + so a * Hm 0 a b + so b * Hm 0 b a - so a * so b * Sm 0 a b) * c b - c a * c b * ∑ i ∈ range (nO 1), Hm 1 i a * Hm 1 i b) / de -/ ring
  simp only [sum_add_distrib,←mul_sum] at b
  --> b : ∑ x ∈ range (nO 1), ip (ph 1 x) g ^ 2 + 2 * -de * ∑ i ∈ range (nO 1), ip (ph 1 i) f * ip (ph 1 i) g + de ^ 2 * ∑ i ∈ range (nO 1), ip (ph 1 i) f ^ 2 ≤ …
  have z : -2*∑ k ∈ range (nO 1), ip (ph 1 k) f*ip (ph 1 k) g+de*∑ k ∈ range (nO 1), ip (ph 1 k) f^2+2*ip g f-de*ip f f≤(qf (nO 0) W2 c-∑ k ∈ range (nO 1), ip (ph 1 k) g^2)/de := by
    rw [le_div_iff₀ f13.1]; /-> ⊢ (… - de * ip f f) * de ≤ qf (nO 0) W2 c - … -/ linarith
  have : Q1 f d f d=Q0 f d f d+0.014*ip (Po f) (Po f) := rfl
  linarith
def Vc (x : X) := ∑ n ∈ range 6, cl x (Nu n)
lemma one {f d} (h : H1 f d) : 0≤(∫ x, (2*∑ k, d k x^2-4*Vc x*f x^2))+4*(0.618+de)*ip f f+12*qf (nO 1) Am fun a => ip (ph 1 a) f := by
  have a := ((h.hi h).mul 2).sub ((HI.rs (n:=6) fun n _ => HI.of (cli (f:=fun x => f x*f x) (h.l.1.mul h.l.1) (h.l.hi h.l).1 (Nu n))).mul 4)
  --> a : HI (fun x => 2 * ∑ k, d k x * d k x - 4 * ∑ i ∈ range 6, f x * f x * cl x (Nu i)) (2 * kn d d - 4 * ∑ i ∈ range 6, ∫ (x : X), f x * f x * cl x (Nu i))
  rw [(a.cg (fun x => by simp only [←mul_sum,Vc,sq]; ring) rfl).2]
  --> ⊢ 0 ≤ (2 * kn d d - 4 * ∑ i ∈ range 6, ∫ (x : X), f x * f x * cl x (Nu i)) + 4 * (0.618 + de) * ip f f + …
  have b := sle (n:=6) fun n _ => hardy (m:=20000000) h (by simp) (Nu n)
  --> b : ∑ i ∈ range 6, ∫ (x : X), f x * f x * cl x (Nu i) ≤ ∑ i ∈ range 6, (ip (fun x => vs 20000000 (d2 x (Nu i)) * f x) f + 8 / 20000000 * kn d d)
  have c := (HI.rs (n:=6) fun n _ => ((vsb (m:=20000000) (by simp) (Nu n)).mul h.l).hi h.l).le (h.l.hi (Vsb.mul h.l)) fun x => by simp only [←sum_mul,Vs]; /-> x : X  ⊢ (∑ i ∈ range 6, vs 20000000 (d2 x (Nu i))) * f x * f x ≤ f x * ((∑ n ∈ range 6, vs 20000000 (d2 x (Nu n))) * f x) -/ linarith
  --> c : ∑ i ∈ range 6, ip (fun x => vs 20000000 (d2 x (Nu i)) * f x) f ≤ ip f fun x => Vs x * f x
  have := leh h
  --> this : 0 ≤ Q0 f d f d + (14e-3 + de) * ip f f + 3 * qf (nO 1) Am fun a => ip (ph 1 a) f
  simp only [sum_add_distrib,sum_const,card_range,nsmul_eq_mul] at b; unfold Q0 at this; push_cast at b
  --> this : 0 ≤ (0.499997 * kn d d + 0.604 * ip f f - ip f fun x => Vs x * f x) + (14e-3 + de) * ip f f + …
  --> b : … ≤ ∑ x ∈ range 6, ip (fun x_1 => vs 20000000 (d2 x_1 (Nu x)) * f x_1) f + 6 * (8 / 20000000 * kn d d)
  have kp : 0≤ kn d d := by simpa using ((h.hi h).mul 0).le (h.hi h) fun x => by rw [zero_mul]; /-> x : X  ⊢ 0 ≤ ∑ k, d k x * d k x -/ exact sum_nonneg fun _ _ => mul_self_nonneg _
  linarith

end
noncomputable section
open MeasureTheory Finset Real Filter Topology
set_option maxHeartbeats 1000000
open Numerics
variable [Fact Facts]
lemma ERi {i j k m} (I : i< nP 1) (J : j< nP 1) (K : k< nP 1) (M : m< nP 1) : HI (fun z : X×X => pr 1 i z.1*pr 1 k z.1*(pr 1 j z.2*pr 1 m z.2)*√(d2 z.1 z.2)) (ER i j k m) := by
  simp only [prm i3 i3 I K,prm i3 i3 J M,mul_mul_mul_comm (PK ..) (ga ..),mul_assoc (PK ..*PK ..)]
  --> ⊢ HI (fun z => PK 1 i 1 k * PK 1 j 1 m * (ga (al 1 i + al 1 k) (pc (al 1 i) (al 1 k) (Ce 1 i) (Ce 1 k)) z.1 * ga (al 1 j + al 1 m) (pc (al 1 j) (al 1 m) (Ce 1 j) (Ce 1 m)) z.2 * √(d2 z.1 z.2))) (ER i j k m)
  exact ((gR (add_pos (alp i3 I) (alp i3 K)) (add_pos (alp i3 J) (alp i3 M)) ..).mul _).cg (fun _ => rfl) (by simp only [ER,KR,kR,F0e,PKt,PCt,r3,d2,pc,PC,Ce])
lemma EJi {i j k m} (I : i< nP 2) (K : k< nP 2) (J : j< nP 2) (M : m< nP 2) : HI (fun z : X×X => pr 2 i z.1*pr 2 k z.1*(pr 2 j z.2*pr 2 m z.2)*cl z.1 z.2) (EJ i k j m) := by
  simp only [prm t3 t3 I K,prm t3 t3 J M,mul_mul_mul_comm (PK ..) (ga ..),mul_assoc (PK ..*PK ..)]
  --> ⊢ HI (fun z => PK 2 i 2 k * PK 2 j 2 m * (ga (al 2 i + al 2 k) (pc (al 2 i) (al 2 k) (Ce 2 i) (Ce 2 k)) z.1 * ga (al 2 j + al 2 m) (pc (al 2 j) (al 2 m) (Ce 2 j) (Ce 2 m)) z.2 * cl z.1 z.2)) (EJ i k j m)
  exact ((gJ (add_pos (alp t3 I) (alp t3 K)) (add_pos (alp t3 J) (alp t3 M)) ..).mul _).cg (fun _ => rfl) (by simp only [EJ,KJ,kJ,F0e,PKt,PCt,r3,d2,pc,PC,Ce])
lemma rf2 (g) (f : X×X → ℝ) : ∫ z, f z=∫ z : X×X, f (rf g z.1,rf g z.2) :=
  (MeasurePreserving.integral_comp' (f:=(rfe g).prodCongr (rfe g)) ((rfp g).prod (rfp g)) f).symm
lemma ERg {g} (G : g<4) {i j k m} (I : i< nP 1) (J : j< nP 1) (K : k< nP 1) (M : m< nP 1) : ER (pm 1 g i) (pm 1 g j) (pm 1 g k) (pm 1 g m)=ER i j k m := by
  rw [←(ERi I J K M).2,rf2 g,←(ERi (pml i3 G I) (pml i3 G J) (pml i3 G K) (pml i3 G M)).2]; /-> ⊢ ∫ (x : X × X), (fun z => pr 1 (pm 1 g i) z.1 * pr 1 (pm 1 g k) z.1 * (pr 1 (pm 1 g j) z.2 * pr 1 (pm 1 g m) z.2) * √(d2 z.1 z.2)) x = ∫ (z : X × X), pr 1 i (rf g z.1, rf g z.2).1 * pr 1 k (rf g z.1, rf g z.2).1 * (pr 1 j (rf g z.1, rf g z.2).2 * pr 1 m (rf g z.1, rf g z.2).2) * √(d2 (rf g z.1, rf g z.2).1 (rf g z.1, rf g z.2).2) -/ simp only [prg i3 G,I,J,K,M,rfd]
lemma EJg {g} (G : g<4) {i j k m} (I : i< nP 2) (J : j< nP 2) (K : k< nP 2) (M : m< nP 2) : EJ (pm 2 g i) (pm 2 g j) (pm 2 g k) (pm 2 g m)=EJ i j k m := by
  rw [←(EJi I J K M).2,rf2 g,←(EJi (pml t3 G I) (pml t3 G J) (pml t3 G K) (pml t3 G M)).2]; /-> ⊢ ∫ (x : X × X), (fun z => pr 2 (pm 2 g i) z.1 * pr 2 (pm 2 g j) z.1 * (pr 2 (pm 2 g k) z.2 * pr 2 (pm 2 g m) z.2) * cl z.1 z.2) x = ∫ (z : X × X), pr 2 i (rf g z.1, rf g z.2).1 * pr 2 j (rf g z.1, rf g z.2).1 * (pr 2 k (rf g z.1, rf g z.2).2 * pr 2 m (rf g z.1, rf g z.2).2) * cl (rf g z.1, rf g z.2).1 (rf g z.1, rf g z.2).2 -/ simp only [prg t3 G,I,J,K,M,rfd,cl]
lemma PKs (b i j) : PKt b i j=PKt b j i := by simp only [PKt,PKe,pk,d2m,add_comm,mul_comm]
lemma PCs (b i j k) : PCt b i j k=PCt b j i k := by simp only [PCt,PC,add_comm]
lemma ERs (i j k m) : ER i j k m=ER k m i j := by simp only [ER,PKs 1 k i,PKs 1 m j,PCs 1 k i,PCs 1 m j,add_comm]
lemma ERt (i j k m) : ER i j k m=ER j i m k := by simp only [ER,KR,sub_sq_comm (PCt 1 j m _),add_comm,mul_comm]
lemma EJs (i j k m) : EJ i j k m=EJ j i k m := by simp only [EJ,PKs 2 j i,PCs 2 j i,add_comm]
lemma EJt (i j k m) : EJ i j k m=EJ i j m k := by simp only [EJ,PKs 2 m k,PCs 2 m k,add_comm]
lemma xrc (a b) : xr a b=xr b a := by simp only [xr,add_comm]
def NL (l t a b : ℕ) := if pl a b=l then Na a b t else 0
lemma N2e (l t i j) : N2 l t i j=∑ a ∈ range (nO 1), ∑ b ∈ range (nO 1), NL l t a b*(Co 1 a i*Co 1 b j) := by
  simp only [N2,N1,mul_sum,NL]; /-> ⊢ (∑ a ∈ range (nO 1), ∑ i_1 ∈ range (nO 1), Co 1 a i * if pl a i_1 = l then Na a i_1 t * Co 1 i_1 j else 0) = ∑ a ∈ range (nO 1), ∑ b ∈ range (nO 1), (if pl a b = l then Na a b t else 0) * (Co 1 a i * Co 1 b j) -/ exact sc fun _ _ => sc fun _ _ => by split_ifs <;> ring
lemma N2s (l t i j) : N2 l t i j= -N2 l t j i := by
  simp only [N2e,←sum_neg_distrib]; rw [sum_comm]; refine sc fun a _ => sc fun b _ => ?_
  --> a : ℕ;  x✝¹ : a < nO 1;  b : ℕ;  x✝ : b < nO 1
  --> ⊢ NL l t b a * (Co 1 b i * Co 1 a j) = -(NL l t a b * (Co 1 a j * Co 1 b i))
  simp only [NL,Na,show pl b a=pl a b from xrc ..]; /-> ⊢ (if pl a b = l then Nd t b a - Nd t a b else 0) * (Co 1 b i * Co 1 a j) = -((if pl a b = l then Nd t a b - Nd t b a else 0) * (Co 1 a j * Co 1 b i)) -/ split_ifs <;> ring
lemma N2g {g i j} (G : g<4) (I : i< nP 1) (J : j< nP 1) (l t) : N2 l t (pm 1 g i) (pm 1 g j)=sg l g*N2 l t i j := by
  simp only [N2e,mul_sum,NL]; refine sc fun a A => sc fun b B => ?_
  --> a : ℕ;  A : a < nO 1;  b : ℕ;  B : b < nO 1
  --> ⊢ (if pl a b = l then Na a b t else 0) * (Co 1 a (pm 1 g i) * Co 1 b (pm 1 g j)) = sg l g * ((if pl a b = l then Na a b t else 0) * (Co 1 a i * Co 1 b j))
  split_ifs with e
  --> e : pl a b = l
  --> ⊢ Na a b t * (Co 1 a (pm 1 g i) * Co 1 b (pm 1 g j)) = sg l g * (Na a b t * (Co 1 a i * Co 1 b j))
  · rw [←e,pl,sgx (lb4 i3 A) (lb4 i3 B) G,Cog i3 A G I,Cog i3 B G J]; /-> ⊢ Na a b t * (sg (lb 1 a) g * Co 1 a i * (sg (lb 1 b) g * Co 1 b j)) = sg (lb 1 a) g * sg (lb 1 b) g * (Na a b t * (Co 1 a i * Co 1 b j)) -/ ring
  --> e : ¬pl a b = l  ⊢ 0 * (Co 1 a (pm 1 g i) * Co 1 b (pm 1 g j)) = sg l g * (0 * (Co 1 a i * Co 1 b j))
  · simp
def xi (l t : ℕ) (z : X×X) := ∑ a ∈ range (nO 1), ∑ b ∈ range (nO 1), NL l t a b*(ph 1 a z.1*ph 1 b z.2)
lemma xie (l t z) : xi l t z=∑ i ∈ range (nP 1), ∑ j ∈ range (nP 1), N2 l t i j*(pr 1 i z.1*pr 1 j z.2) := by
  simp only [xi,ph,lin,sum_mul_sum]; simp only [N2e,mul_sum,sum_mul,sum_comm (s:=range (nP 1)) (t:=range (nO 1))]
  --> ⊢ ∑ x ∈ range (nO 1), ∑ x_1 ∈ range (nO 1), ∑ x_2 ∈ range (nP 1), ∑ i ∈ range (nP 1), NL l t x x_1 * (Co 1 x x_2 * pr 1 x_2 z.1 * (Co 1 x_1 i * pr 1 i z.2)) = ∑ x ∈ range (nO 1), ∑ y ∈ range (nO 1), ∑ x_1 ∈ range (nP 1), ∑ x_2 ∈ range (nP 1), NL l t x y * (Co 1 x x_1 * Co 1 y x_2) * (pr 1 x_1 z.1 * pr 1 x_2 z.2)
  iterate 4 refine sc fun _ _ => ?_
  --> x✝⁶ : x✝⁷ < nO 1;  x✝⁴ : x✝⁵ < nO 1;  x✝² : x✝³ < nP 1;  x✝ : x✝¹ < nP 1
  --> ⊢ NL l t x✝⁷ x✝⁵ * (Co 1 x✝⁷ x✝³ * pr 1 x✝³ z.1 * (Co 1 x✝⁵ x✝¹ * pr 1 x✝¹ z.2)) = NL l t x✝⁷ x✝⁵ * (Co 1 x✝⁷ x✝³ * Co 1 x✝⁵ x✝¹) * (pr 1 x✝³ z.1 * pr 1 x✝¹ z.2)
  ring
def RF (l r s : ℕ) := ∑ g ∈ range 4, sg l g*(ER (rI 1 r) (rJ 1 r) (pm 1 g (rI 1 s)) (pm 1 g (rJ 1 s))-ER (rI 1 r) (rJ 1 r) (pm 1 g (rJ 1 s)) (pm 1 g (rI 1 s)))
lemma xii {l n} (L : l<4) (N : n<4) (t u) : HI (fun z => xi l t z*(xi n u z*√(d2 z.1 z.2))) (if l=n then (∑ r ∈ range (nR 1), ∑ s ∈ range (nR 1), N3 l t r*(RF l r s*N3 l u s))/8 else 0) := by
  refine (HI.rs fun i I => HI.rs fun j J => (HI.rs fun k K => HI.rs fun m M => (ERi I J K M).mul (N2 n u k m)).mul (N2 l t i j)).cg (fun z => ?_) ?_
  --> z : X × X
  --> ⊢ ∑ i ∈ range (nP 1), ∑ i_1 ∈ range (nP 1), N2 l t i i_1 * ∑ i_2 ∈ range (nP 1), ∑ i_3 ∈ range (nP 1), N2 n u i_2 i_3 * (pr 1 i z.1 * pr 1 i_2 z.1 * (pr 1 i_1 z.2 * pr 1 i_3 z.2) * √(d2 z.1 z.2)) = …
  · simp only [xie,sum_mul]; simp only [mul_sum]
    --> ⊢ ∑ x ∈ range (nP 1), ∑ x_1 ∈ range (nP 1), ∑ x_2 ∈ range (nP 1), ∑ i ∈ range (nP 1), N2 l t x x_1 * (N2 n u x_2 i * (pr 1 x z.1 * pr 1 x_2 z.1 * (pr 1 x_1 z.2 * pr 1 i z.2) * √(d2 z.1 z.2))) = ∑ x ∈ range (nP 1), ∑ x_1 ∈ range (nP 1), ∑ x_2 ∈ range (nP 1), ∑ i ∈ range (nP 1), N2 l t x x_1 * (pr 1 x z.1 * pr 1 x_1 z.2) * (N2 n u x_2 i * (pr 1 x_2 z.1 * pr 1 i z.2) * √(d2 z.1 z.2))
    iterate 4 refine sc fun _ _ => ?_
    --> x✝⁶ : x✝⁷ < nP 1;  x✝⁴ : x✝⁵ < nP 1;  x✝² : x✝³ < nP 1;  x✝ : x✝¹ < nP 1
    --> ⊢ N2 l t x✝⁷ x✝⁵ * (N2 n u x✝³ x✝¹ * (pr 1 x✝⁷ z.1 * pr 1 x✝³ z.1 * (pr 1 x✝⁵ z.2 * pr 1 x✝¹ z.2) * √(d2 z.1 z.2))) = N2 l t x✝⁷ x✝⁵ * (pr 1 x✝⁷ z.1 * pr 1 x✝⁵ z.2) * (N2 n u x✝³ x✝¹ * (pr 1 x✝³ z.1 * pr 1 x✝¹ z.2) * √(d2 z.1 z.2))
    ring
  --> ⊢ ∑ i ∈ range (nP 1), ∑ i_1 ∈ range (nP 1), N2 l t i i_1 * ∑ i_2 ∈ range (nP 1), ∑ i_3 ∈ range (nP 1), N2 n u i_2 i_3 * ER i i_1 i_2 i_3 = if l = n then … else 0
  rw [lfold i3 L N]
  --> ⊢ (if l = n then ∑ r ∈ range (nR 1), ↑(rM 1 r) * (N2 l t (rI 1 r) (rJ 1 r) * ∑ i ∈ range (nP 1), ∑ i_1 ∈ range (nP 1), N2 n u i i_1 * ER (rI 1 r) (rJ 1 r) i i_1) else 0) = …
  · split_ifs with e; swap; /-> e : ¬l = n  ⊢ 0 = 0 -/ rfl
    --> e : l = n
    --> ⊢ ∑ r ∈ range (nR 1), ↑(rM 1 r) * (N2 l t (rI 1 r) (rJ 1 r) * ∑ i ∈ range (nP 1), ∑ i_1 ∈ range (nP 1), N2 n u i i_1 * ER (rI 1 r) (rJ 1 r) i i_1) = (∑ r ∈ range (nR 1), ∑ s ∈ range (nR 1), N3 l t r * (RF l r s * N3 l u s)) / 8
    subst e; rw [sum_div]; refine sc fun r R => ?_
    --> N : l < 4;  r : ℕ;  R : r < nR 1
    --> ⊢ ↑(rM 1 r) * (N2 l t (rI 1 r) (rJ 1 r) * ∑ i ∈ range (nP 1), ∑ i_1 ∈ range (nP 1), N2 l u i i_1 * ER (rI 1 r) (rJ 1 r) i i_1) = (∑ s ∈ range (nR 1), N3 l t r * (RF l r s * N3 l u s)) / 8
    rw [fold8 i3,mul_sum,mul_sum,sum_div]; refine sc fun s S => ?_
    --> s : ℕ;  S : s < nR 1
    --> ⊢ ↑(rM 1 r) * (N2 l t (rI 1 r) (rJ 1 r) * ((↑(rM 1 s) * ∑ g ∈ range 4, (N2 l u (pm 1 g (rI 1 s)) (pm 1 g (rJ 1 s)) * ER (rI 1 r) (rJ 1 r) (pm 1 g (rI 1 s)) (pm 1 g (rJ 1 s)) + N2 l u (pm 1 g (rJ 1 s)) (pm 1 g (rI 1 s)) * ER (rI 1 r) (rJ 1 r) (pm 1 g (rJ 1 s)) (pm 1 g (rI 1 s)))) / 8)) = N3 l t r * (RF l r s * N3 l u s) / 8
    obtain ⟨I,J⟩ := f2 1 i3 s S
    --> I : rI 1 s < nP 1;  J : rJ 1 s < nP 1
    simp only [RF,sum_mul,mul_sum,sum_div]; refine sc fun g G => ?_
    --> g : ℕ;  G : g < 4
    --> ⊢ ↑(rM 1 r) * (N2 l t (rI 1 r) (rJ 1 r) * (↑(rM 1 s) * … / 8)) = N3 l t r * (sg l g * (ER (rI 1 r) (rJ 1 r) (pm 1 g (rI 1 s)) (pm 1 g (rJ 1 s)) - ER (rI 1 r) (rJ 1 r) (pm 1 g (rJ 1 s)) (pm 1 g (rI 1 s))) * N3 l u s) / 8
    rw [N2g G I J,N2g G J I,N2s l u (rJ 1 s),N3,N3]; /-> ⊢ ↑(rM 1 r) * (N2 l t (rI 1 r) (rJ 1 r) * (↑(rM 1 s) * (sg l g * N2 l u (rI 1 s) (rJ 1 s) * … + sg l g * -N2 l u (rI 1 s) (rJ 1 s) * …) / 8)) = ↑(rM 1 r) * N2 l t (rI 1 r) (rJ 1 r) * (… * (↑(rM 1 s) * N2 l u (rI 1 s) (rJ 1 s))) / 8 -/ ring
  --> ⊢ ∀ i < nP 1, ∀ j < nP 1, N2 l t i j * ∑ i_1 ∈ range (nP 1), ∑ i_2 ∈ range (nP 1), N2 n u i_1 i_2 * ER i j i_1 i_2 = N2 l t j i * ∑ i_1 ∈ range (nP 1), ∑ i_2 ∈ range (nP 1), N2 n u i_1 i_2 * ER j i i_1 i_2
  · intro i _ j _
    --> i : ℕ;  a✝¹ : i < nP 1;  j : ℕ;  a✝ : j < nP 1
    rw [N2s l t j,neg_mul_comm,sum_comm]; simp only [←sum_neg_distrib]; congr 1
    --> ⊢ ∑ y ∈ range (nP 1), ∑ x ∈ range (nP 1), N2 n u x y * ER i j x y = ∑ x ∈ range (nP 1), ∑ x_1 ∈ range (nP 1), -(N2 n u x x_1 * ER j i x x_1)
    exact sc fun k _ => sc fun m _ => by rw [N2s,ERt]; /-> k : ℕ;  x✝¹ : k < nP 1;  m : ℕ;  x✝ : m < nP 1  ⊢ -N2 n u k m * ER j i k m = -(N2 n u k m * ER j i k m) -/ ring
  --> ⊢ ∀ g < 4, ∀ i < nP 1, ∀ j < nP 1, N2 l t (pm 1 g i) (pm 1 g j) * ∑ i_1 ∈ range (nP 1), ∑ i_2 ∈ range (nP 1), N2 n u i_1 i_2 * ER (pm 1 g i) (pm 1 g j) i_1 i_2 = sg l g * sg n g * (N2 l t i j * ∑ i_1 ∈ range (nP 1), ∑ i_2 ∈ range (nP 1), N2 n u i_1 i_2 * ER i j i_1 i_2)
  · intro g G i I j J
    --> g : ℕ;  G : g < 4;  i : ℕ;  I : i < nP 1;  j : ℕ;  J : j < nP 1
    rw [spm2 i3 G]; simp only [mul_sum]
    --> ⊢ ∑ x ∈ range (nP 1), ∑ i_1 ∈ range (nP 1), N2 l t (pm 1 g i) (pm 1 g j) * (N2 n u (pm 1 g x) (pm 1 g i_1) * ER (pm 1 g i) (pm 1 g j) (pm 1 g x) (pm 1 g i_1)) = ∑ x ∈ range (nP 1), ∑ i_1 ∈ range (nP 1), sg l g * sg n g * (N2 l t i j * (N2 n u x i_1 * ER i j x i_1))
    exact sc fun k K => sc fun m M => by rw [N2g G I J,N2g G K M,ERg G I J K M]; /-> k : ℕ;  K : k < nP 1;  m : ℕ;  M : m < nP 1  ⊢ sg l g * N2 l t i j * (sg n g * N2 n u k m * ER i j k m) = sg l g * sg n g * (N2 l t i j * (N2 n u k m * ER i j k m)) -/ ring
lemma tri (n) (F : ℕ → ℕ → ℝ) (h : ∀ r< n, ∀ s< n, F r s=F s r) : ∑ r ∈ range n, ∑ s ∈ range n, F r s=∑ r ∈ range n, (2*∑ s ∈ range r, F r s+F r r) := by
  induction n with
  --> h : ∀ r < 0, ∀ s < 0, F r s = F s r
  --> ⊢ ∑ r ∈ range 0, ∑ s ∈ range 0, F r s = ∑ r ∈ range 0, (2 * ∑ s ∈ range r, F r s + F r r)
  | zero => simp
  | succ n ih =>
    --> ih : (∀ r < n, ∀ s < n, F r s = F s r) → ∑ r ∈ range n, ∑ s ∈ range n, F r s = ∑ r ∈ range n, (2 * ∑ s ∈ range r, F r s + F r r)
    --> h : ∀ r < n + 1, ∀ s < n + 1, F r s = F s r
    --> ⊢ ∑ r ∈ range (n + 1), ∑ s ∈ range (n + 1), F r s = ∑ r ∈ range (n + 1), (2 * ∑ s ∈ range r, F r s + F r r)
    rw [sum_range_succ,sum_range_succ (fun r => _+_),←ih fun r _ s _ => h r (by omega) s (by omega)]
    --> ⊢ ∑ x ∈ range n, ∑ s ∈ range (n + 1), F x s + ∑ s ∈ range (n + 1), F n s = ∑ r ∈ range n, ∑ s ∈ range n, F r s + (2 * ∑ s ∈ range n, F n s + F n n)
    simp only [sum_range_succ,sum_add_distrib]; rw [sc fun r (_ : r< n) => h r (by omega) n (by omega)]; /-> ⊢ ∑ x ∈ range n, ∑ s ∈ range n, F x s + ∑ i ∈ range n, F n i + (∑ s ∈ range n, F n s + F n n) = ∑ x ∈ range n, ∑ s ∈ range n, F x s + (2 * ∑ s ∈ range n, F n s + F n n) -/ ring
lemma xib {l} (L : l<4) (y : ℕ → ℝ) : ∑ t ∈ range nN, ∑ u ∈ range nN, y t*y u*((∑ r ∈ range (nR 1), ∑ s ∈ range (nR 1), N3 l t r*(RF l r s*N3 l u s))/8)≤∑ t ∈ range nN, y t*y t := by
  have v := f15 l L y
  simp +contextual only [mul_sub,sub_mul,sum_sub_distrib,mul_ite,ite_mul,mul_zero,zero_mul,sum_ite_eq,if_true,mul_one,sub_nonneg] at v
  --> v : ∑ x ∈ range nN, ∑ x_1 ∈ range nN, y x * ((∑ r ∈ range (nR 1), N3 l x r * N4 l x_1 r) / 8) * y x_1 ≤ ∑ x ∈ range nN, y x * y x
  refine le_trans (le_of_eq ?_) v
  --> ⊢ … = ∑ x ∈ range nN, ∑ x_1 ∈ range nN, y x * ((∑ r ∈ range (nR 1), N3 l x r * N4 l x_1 r) / 8) * y x_1
  simp only [sum_div,mul_sum,sum_mul,sum_comm (s:=range nN) (t:=range (nR 1))]
  --> ⊢ ∑ x ∈ range (nR 1), ∑ y_1 ∈ range (nR 1), ∑ x_1 ∈ range nN, ∑ x_2 ∈ range nN, y x_1 * y x_2 * (N3 l x_1 x * (RF l x y_1 * N3 l x_2 y_1) / 8) = ∑ y_1 ∈ range (nR 1), ∑ x ∈ range nN, ∑ x_1 ∈ range nN, y x * (N3 l x y_1 * N4 l x_1 y_1 / 8) * y x_1
  rw [tri]
  --> ⊢ ∑ r ∈ range (nR 1), (2 * ∑ s ∈ range r, ∑ x ∈ range nN, ∑ x_1 ∈ range nN, y x * y x_1 * (N3 l x r * (RF l r s * N3 l x_1 s) / 8) + ∑ x ∈ range nN, ∑ x_1 ∈ range nN, y x * y x_1 * (N3 l x r * (RF l r r * N3 l x_1 r) / 8)) = …
  · refine sc fun r _ => ?_
    --> r : ℕ;  x✝ : r < nR 1
    --> ⊢ … + … = ∑ x ∈ range nN, ∑ x_1 ∈ range nN, y x * (N3 l x r * N4 l x_1 r / 8) * y x_1
    rw [sum_comm,mul_sum,←sum_add_distrib]; refine sc fun t _ => ?_
    --> t : ℕ;  x✝ : t < nN
    --> ⊢ 2 * ∑ x ∈ range r, ∑ x_1 ∈ range nN, y t * y x_1 * (N3 l t r * (RF l r x * N3 l x_1 x) / 8) + ∑ x ∈ range nN, y t * y x * (N3 l t r * (RF l r r * N3 l x r) / 8) = ∑ x ∈ range nN, y t * (N3 l t r * N4 l x r / 8) * y x
    rw [sum_comm,mul_sum,←sum_add_distrib]; refine sc fun u _ => ?_
    --> u : ℕ;  x✝ : u < nN
    --> ⊢ 2 * ∑ x ∈ range r, y t * y u * (N3 l t r * (RF l r x * N3 l u x) / 8) + y t * y u * (N3 l t r * (RF l r r * N3 l u r) / 8) = y t * (N3 l t r * N4 l u r / 8) * y u
    have e {s} (h : s≤ r) : RF l r s=Rf l r s := by simp only [RF,Rf,Rg,if_pos h]
    rw [sc fun s S => by rw [e S.le]]
    --> ⊢ 2 * ∑ i ∈ range r, y t * y u * (N3 l t r * (Rf l r i * N3 l u i) / 8) + … = …
    simp only [e le_rfl,←mul_sum,←sum_div,N4]; /-> ⊢ 2 * (y t * y u * ((N3 l t r * ∑ i ∈ range r, Rf l r i * N3 l u i) / 8)) + y t * y u * (N3 l t r * (Rf l r r * N3 l u r) / 8) = y t * (N3 l t r * (2 * ∑ i ∈ range r, Rf l r i * N3 l u i + Rf l r r * N3 l u r) / 8) * y u -/ ring
  --> ⊢ ∀ r < nR 1, ∀ s < nR 1, ∑ x ∈ range nN, ∑ x_1 ∈ range nN, y x * y x_1 * (N3 l x r * (RF l r s * N3 l x_1 s) / 8) = ∑ x ∈ range nN, ∑ x_1 ∈ range nN, y x * y x_1 * (N3 l x s * (RF l s r * N3 l x_1 r) / 8)
  · intro r R s S
    --> r : ℕ;  R : r < nR 1;  s : ℕ;  S : s < nR 1
    obtain ⟨I,J⟩ := f2 1 i3 r R
    --> I : rI 1 r < nP 1;  J : rJ 1 r < nP 1
    obtain ⟨K,M⟩ := f2 1 i3 s S
    --> K : rI 1 s < nP 1;  M : rJ 1 s < nP 1
    have : RF l r s=RF l s r := sc fun g G => by
      --> g : ℕ;  G : g < 4
      --> ⊢ sg l g * (ER (rI 1 r) (rJ 1 r) (pm 1 g (rI 1 s)) (pm 1 g (rJ 1 s)) - ER (rI 1 r) (rJ 1 r) (pm 1 g (rJ 1 s)) (pm 1 g (rI 1 s))) = sg l g * (ER (rI 1 s) (rJ 1 s) (pm 1 g (rI 1 r)) (pm 1 g (rJ 1 r)) - ER (rI 1 s) (rJ 1 s) (pm 1 g (rJ 1 r)) (pm 1 g (rI 1 r)))
      rw [←ERg G I J (pml i3 G K) (pml i3 G M),←ERg G I J (pml i3 G M) (pml i3 G K),pmm i3 G K,pmm i3 G M]
      --> ⊢ sg l g * (ER (pm 1 g (rI 1 r)) (pm 1 g (rJ 1 r)) (rI 1 s) (rJ 1 s) - ER (pm 1 g (rI 1 r)) (pm 1 g (rJ 1 r)) (rJ 1 s) (rI 1 s)) = …
      congr 2; exact ERs ..; /-> ⊢ ER (pm 1 g (rI 1 r)) (pm 1 g (rJ 1 r)) (rJ 1 s) (rI 1 s) = ER (rI 1 s) (rJ 1 s) (pm 1 g (rJ 1 r)) (pm 1 g (rI 1 r)) -/ rw [ERs,ERt]
    rw [sum_comm,this]; /-> ⊢ ∑ y_1 ∈ range nN, ∑ x ∈ range nN, y x * y y_1 * (N3 l x r * (RF l s r * N3 l y_1 s) / 8) = … -/ exact sc fun _ _ => sc fun _ _ => by ring
lemma two {f : X×X → ℝ} {v} {p : ℕ → ℕ → ℝ} (z : ∀ x, f (x,x)=0) (h : HI (fun z => f z^2*cl z.1 z.2) v) (k : ∀ a b, HI (fun z => ph 1 a z.1*ph 1 b z.2*f z) (p a b)) : ∑ l ∈ range 4, ∑ t ∈ range nN, (∑ a ∈ range (nO 1), ∑ b ∈ range (nO 1), NL l t a b*p a b)^2≤ v := by
  let y (l t) := ∑ a ∈ range (nO 1), ∑ b ∈ range (nO 1), NL l t a b*p a b
  have a (l t) : HI (fun z => xi l t z*f z) (y l t) := (HI.rs fun a _ => HI.rs fun b _ => (k a b).mul (NL l t a b)).cg (fun z => by simp only [xi,sum_mul,mul_assoc]) (rfl : y l t=_)
  change ∑ l ∈ range 4, ∑ t ∈ range nN, y l t^2≤ v
  clear_value y
  let w (z) := ∑ l ∈ range 4, ∑ t ∈ range nN, y l t*xi l t z
  have b := (HI.rs (n:=4) fun l _ => HI.rs (n:=nN) fun t _ => (a l t).mul (y l t)).cg (g:=fun z => w z*f z) (fun z => by simp only [w,sum_mul,mul_assoc]) rfl
  --> b : HI (fun z => w z * f z) (∑ i ∈ range 4, ∑ i_1 ∈ range nN, y i i_1 * y i i_1)
  have c := (HI.rs fun l L => HI.rs (n:=nN) fun t _ => HI.rs fun n N => HI.rs (n:=nN) fun u _ => (xii L N t u).mul (y l t*y n u)).cg (g:=fun z => w z*(w z*√(d2 z.1 z.2))) (fun z => by
    --> z : X × X
    --> ⊢ ∑ i ∈ range 4, ∑ i_1 ∈ range nN, ∑ i_2 ∈ range 4, ∑ i_3 ∈ range nN, y i i_1 * y i_2 i_3 * (xi i i_1 z * (xi i_2 i_3 z * √(d2 z.1 z.2))) = w z * (w z * √(d2 z.1 z.2))
    simp only [w,sum_mul]; simp only [mul_sum]
    --> ⊢ … = ∑ x ∈ range 4, ∑ x_1 ∈ range nN, ∑ x_2 ∈ range 4, ∑ i ∈ range nN, y x x_1 * xi x x_1 z * (y x_2 i * xi x_2 i z * √(d2 z.1 z.2))
    iterate 4 refine sc fun _ _ => ?_
    --> x✝⁷ : ℕ;  x✝⁶ : x✝⁷ < 4;  x✝⁵ : ℕ;  x✝⁴ : x✝⁵ < nN;  x✝³ : ℕ;  x✝² : x✝³ < 4;  x✝¹ : ℕ;  x✝ : x✝¹ < nN
    --> ⊢ y x✝⁷ x✝⁵ * y x✝³ x✝¹ * (xi x✝⁷ x✝⁵ z * (xi x✝³ x✝¹ z * √(d2 z.1 z.2))) = y x✝⁷ x✝⁵ * xi x✝⁷ x✝⁵ z * (y x✝³ x✝¹ * xi x✝³ x✝¹ z * √(d2 z.1 z.2))
    ring) rfl
  --> c : HI (fun z => w z * (w z * √(d2 z.1 z.2))) (∑ i ∈ range 4, ∑ i_1 ∈ range nN, ∑ i_2 ∈ range 4, ∑ i_3 ∈ range nN, y i i_1 * y i_2 i_3 * if i = i_2 then (∑ r ∈ range (nR 1), ∑ s ∈ range (nR 1), N3 i i_1 r * (RF i r s * N3 i i_3 s)) / 8 else 0)
  have d := (b.mul 2).le (h.add c) fun ⟨x,u⟩ => by
    --> x✝ : X × X;  x u : X
    --> ⊢ 2 * (w (x, u) * f (x, u)) ≤ f (x, u) ^ 2 * cl (x, u).1 (x, u).2 + w (x, u) * (w (x, u) * √(d2 (x, u).1 (x, u).2))
    by_cases e : x=u
    --> e : x = u
    · simp [e,z,d2]
    --> e : ¬x = u
    have r := sqrt_pos.2 (d2p e)
    --> r : 0 < √(d2 x u)
    simp only [cl]; generalize √(d2 x u)=s at *
    --> s : ℝ;  r : 0 < s  ⊢ 2 * (w (x, u) * f (x, u)) ≤ f (x, u) ^ 2 * (1 / s) + w (x, u) * (w (x, u) * s)
    field_simp; /-> ⊢ 2 * w (x, u) * f (x, u) * s ≤ f (x, u) ^ 2 + w (x, u) ^ 2 * s ^ 2 -/ nlinarith [sq_nonneg (f (x,u)-s*w (x,u))]
  --> d : 2 * ∑ i ∈ range 4, ∑ i_1 ∈ range nN, y i i_1 * y i i_1 ≤ v + ∑ i ∈ range 4, ∑ i_1 ∈ range nN, ∑ i_2 ∈ range 4, ∑ i_3 ∈ range nN, y i i_1 * y i_2 i_3 * if i = i_2 then (∑ r ∈ range (nR 1), ∑ s ∈ range (nR 1), N3 i i_1 r * (RF i r s * N3 i i_3 s)) / 8 else 0
  simp +contextual only [mul_ite,mul_zero,sum_ite_irrel,sum_const_zero,sum_ite_eq,if_true] at d
  --> d : … ≤ v + ∑ x ∈ range 4, ∑ x_1 ∈ range nN, ∑ x_2 ∈ range nN, y x x_1 * y x x_2 * ((∑ x_3 ∈ range (nR 1), ∑ x_4 ∈ range (nR 1), N3 x x_1 x_3 * (RF x x_3 x_4 * N3 x x_2 x_4)) / 8)
  have := sle fun l L => xib L (y l)
  --> this : ∑ i ∈ range 4, ∑ t ∈ range nN, ∑ u ∈ range nN, y i t * y i u * ((∑ r ∈ range (nR 1), ∑ s ∈ range (nR 1), N3 i t r * (RF i r s * N3 i u s)) / 8) ≤ ∑ i ∈ range 4, ∑ t ∈ range nN, y i t * y i t
  simp only [sq]; /-> ⊢ ∑ x ∈ range 4, ∑ x_1 ∈ range nN, y x x_1 * y x x_1 ≤ v -/ linarith

end
noncomputable section
open MeasureTheory Finset Real Filter Topology
set_option maxHeartbeats 1000000
lemma schur {n} {A G : ℕ → ℕ → ℝ} (a : ∀ c : ℕ → ℝ, 0≤∑ i ∈ range n, ∑ j ∈ range n, c i*A i j*c j)
    (s : ∀ i j, G i j=G j i) (g : ∀ c : ℕ → ℝ, 0≤∑ i ∈ range n, ∑ j ∈ range n, c i*G i j*c j) : 0≤∑ i ∈ range n, ∑ j ∈ range n, A i j*G i j := by
  have e {A : ℕ → ℕ → ℝ} (a : ∀ c : ℕ → ℝ, 0≤∑ i ∈ range n, ∑ j ∈ range n, c i*A i j*c j) (c : Fin n → ℝ) : 0≤∑ i : Fin n, ∑ j : Fin n, c i*A i j*c j := by
    simpa [sum_range] using a fun i => if h : i< n then c ⟨i,h⟩ else 0
  have p : (Matrix.of fun i j : Fin n => G i j).PosSemidef := .of_dotProduct_mulVec_nonneg (by ext i j; exact s _ _) fun c => by
    --> c : Fin n → ℝ  ⊢ 0 ≤ star c ⬝ᵥ (Matrix.of fun i j => G ↑i ↑j).mulVec c
    simpa [dotProduct,Matrix.mulVec,mul_sum,mul_assoc] using e g c
  obtain ⟨m,v,h⟩ := Matrix.posSemidef_iff_eq_sum_vecMulVec.1 p
  --> m : ℕ;  v : Fin m → Fin n → ℝ
  --> h : (Matrix.of fun i j => G ↑i ↑j) = ∑ i, Matrix.vecMulVec (v i) (star (v i))
  have k (i j : Fin n) : G i j=∑ t, v t i*v t j := by simpa [Matrix.sum_apply,Matrix.vecMulVec_apply] using congrFun₂ h i j
  simp only [sum_range,k,mul_sum]; rw [sum_comm_cycle]
  --> ⊢ 0 ≤ ∑ z, ∑ x, ∑ y, A ↑x ↑y * (v z x * v z y)
  exact sum_nonneg fun t _ => (e a (v t)).trans_eq (sum_congr rfl fun _ _ => sum_congr rfl fun _ _ => by ring)
namespace TT
variable {K : Type} [MetricSpace K] [CompactSpace K] [MeasureSpace K] [BorelSpace K] [IsFiniteMeasure (volume : Measure K)]
abbrev V (K : Type) [MetricSpace K] := C(ℕ → K,ℝ)
lemma ci {E} [NormedAddCommGroup E] {f : K → E} (h : Continuous f) : Integrable f := h.integrable_of_hasCompactSupport (.of_compactSpace _)
lemma cp {Z} [TopologicalSpace Z] {f : Z → K → ℝ} (h : Continuous fun p : Z×K => f p.1 p.2) : Continuous fun z => ∫ y, f z y :=
  continuousOn_univ.1 (continuousOn_integral_of_compact_support isCompact_univ h.continuousOn (by simp))
def cs (y : K) (x : ℕ → K) : ℕ → K | 0 => y | n+1 => x n
lemma csc : Continuous fun p : K×(ℕ → K) => cs p.1 p.2 := continuous_pi fun n => by cases n <;> simp only [cs] <;> fun_prop
def sl (y : K) (f : V K) : V K := f.comp (ContinuousMap.curry ⟨_,csc⟩ y)
lemma sla (y : K) (f x) : sl y f x=f (cs y x) := rfl
@[fun_prop] lemma slc {Z} [TopologicalSpace Z] {y : Z → K} {f : Z → V K} (a : Continuous y) (b : Continuous f) : Continuous fun z => sl (y z) (f z) :=
  b.compCM ((ContinuousMap.continuous _).comp a)
def co (p : C(K,ℝ)) (f : V K) : V K := ∫ y, p y • sl y f
lemma col (l : V K →L[ℝ] ℝ) (p f) : l (co p f)=∫ y, p y*l (sl y f) := by
  rw [co,←l.integral_comp_comm (ci (by fun_prop))]; /-> ⊢ ∫ (x : K), l (p x • sl x f) = ∫ (y : K), p y * l (sl y f) -/ simp
lemma coa (p : C(K,ℝ)) (f x) : co p f x=∫ y, p y*f (cs y x) := col (ContinuousMap.evalCLM ℝ x) p f
@[fun_prop] lemma coc (p : C(K,ℝ)) : Continuous (co p) := by
  apply ContinuousMap.continuous_of_continuous_uncurry
  --> ⊢ Continuous[instTopologicalSpaceProd, _] (Function.uncurry fun x y => (co p x) y)
  simp only [Function.uncurry_def,coa,←sla]; apply cp; /-> ⊢ Continuous[instTopologicalSpaceProd, _] fun p_1 => p p_1.2 * (sl p_1.2 p_1.1.1) p_1.1.2 -/ fun_prop
lemma coadd (p : C(K,ℝ)) (f g) : co p (f+g)=co p f+co p g := by
  unfold co; rw [←integral_add (ci (by fun_prop)) (ci (by fun_prop))]; simp only [←smul_add]; /-> ⊢ ∫ (y : K), p y • sl y (f + g) = ∫ (a : K), p a • (sl a f + sl a g) -/ rfl
lemma cosm (p : C(K,ℝ)) (c : ℝ) (f) : co p (c • f)=c • co p f := by
  ext x; /-> x : ℕ → K  ⊢ (co p (c • f)) x = (c • co p f) x -/ simp [coa,mul_left_comm _ c,integral_const_mul]
def Al (n : ℕ) (f : V K) := ∀ i, i+1< n → ∀ x : ℕ → K, f (x ∘ Equiv.swap i (i+1))= -f x
lemma Al.s {n} {f : V K} (h : Al (n+1) f) (y) : Al n (sl y f) := fun i I x => by
  --> ⊢ (sl y f) (x ∘ ⇑(Equiv.swap i (i + 1))) = -(sl y f) x
  rw [sla,sla,←h (i+1) (by omega)]; congr 1; ext j
  --> j : ℕ  ⊢ cs y (x ∘ ⇑(Equiv.swap i (i + 1))) j = (cs y x ∘ ⇑(Equiv.swap (i + 1) (i + 1 + 1))) j
  cases j <;> simp [cs,Equiv.swap_apply_def]
  --> ⊢ x (if n✝ = i then i + 1 else if n✝ = i + 1 then i else n✝) = match if n✝ = i then i + 1 + 1 else if n✝ = i + 1 then i + 1 else n✝ + 1 with | 0 => y | n.succ => x n
  split_ifs <;> rfl
lemma Al.c {n} {f : V K} (h : Al (n+1) f) (p) : Al n (co p f) := fun i I x => by
  --> ⊢ (co p f) (x ∘ ⇑(Equiv.swap i (i + 1))) = -(co p f) x
  simp only [coa,←sla,h.s _ i I,mul_neg,integral_neg]
lemma Al.sc {n} {f : V K} (h : Al (n+2) f) (p y) : sl y (co p f)=(-1:ℝ) • co p (sl y f) := by
  ext x; simp [sla,coa,←integral_neg]; congr 1; ext z
  --> x : ℕ → K;  z : K  ⊢ p z * f (cs z (cs y x)) = -(p z * f (cs y (cs z x)))
  rw [←mul_neg,←h 0 (by omega)]; congr 2; ext j
  --> j : ℕ  ⊢ cs z (cs y x) j = (cs y (cs z x) ∘ ⇑(Equiv.swap 0 (0 + 1))) j
  rcases j with _|_|j <;> simp [cs,Equiv.swap_apply_def]
lemma Al.cc {n} {f : V K} (h : Al (n+2) f) (p q) : co q (co p f)=(-1:ℝ) • co p (co q f) := by
  ext x; rw [coa]; simp only [←sla,h.sc]; simp [coa,integral_neg,←integral_const_mul]
  --> x : ℕ → K
  --> ⊢ ∫ (a : K) (a_1 : K), q a * (p a_1 * (sl a f) (cs a_1 x)) = ∫ (y : K) (a : K), p y * (q a * f (cs a (cs y x)))
  rw [integral_integral_swap]
  --> ⊢ ∫ (y : K) (x_1 : K), q x_1 * (p y * (sl x_1 f) (cs y x)) = ∫ (y : K) (a : K), p y * (q a * f (cs a (cs y x)))
  · simp only [sla,mul_left_comm]
  --> ⊢ Integrable (Function.uncurry fun a a_1 => q a * (p a_1 * (sl a f) (cs a_1 x))) (volume.prod volume)
  · simp only [←sla]; /-> ⊢ Integrable (Function.uncurry fun a a_1 => q a * (p a_1 * (sl a_1 (sl a f)) x)) (volume.prod volume) -/ exact Continuous.integrable_of_hasCompactSupport (by unfold Function.uncurry; fun_prop) (.of_compactSpace _)
lemma Al.lin {k} {v : ℕ → V K} (h : ∀ i, Al k (v i)) (n) (c : ℕ → ℝ) : Al k (∑ i ∈ range n, c i • v i) := fun i I x => by simp [h _ i I]
structure GF (b : V K → V K → ℝ) : Prop where
  c : Continuous fun p : V K×V K => b p.1 p.2
  s : ∀ f g, b f g=b g f
  a : ∀ f g h, b (f+g) h=b f h+b g h
  m : ∀ (c : ℝ) f g, b (c • f) g=c*b f g
section
variable {b : V K → V K → ℝ} (h : GF b)
include h
lemma GF.k {Z} [TopologicalSpace Z] {f g : Z → V K} (u : Continuous f) (v : Continuous g) : Continuous fun z => b (f z) (g z) := h.c.comp (u.prodMk v)
def GF.l (g : V K) : V K →L[ℝ] ℝ := ⟨⟨⟨(b · g),fun _ _ => h.a ..⟩,fun _ _ => h.m ..⟩,h.k continuous_id continuous_const⟩
lemma GF.mr (c : ℝ) (f g) : b f (c • g)=c*b f g := by rw [h.s,h.m,h.s]
lemma GF.ar (f g k) : b f (g+k)=b f g+b f k := by simp only [h.s f,h.a]
lemma GF.su (n) (v : ℕ → V K) (g) : b (∑ i ∈ range n, v i) g=∑ i ∈ range n, b (v i) g := map_sum (h.l g) _ _
lemma GF.q (n) (v : ℕ → V K) (c : ℕ → ℝ) : b (∑ i ∈ range n, c i • v i) (∑ i ∈ range n, c i • v i)=∑ i ∈ range n, ∑ j ∈ range n, c i*b (v i) (v j)*c j := by
  rw [h.su]; refine sc fun i _ => ?_; rw [h.s,h.su]; refine sc fun j _ => ?_; rw [h.m,h.mr,h.s]; /-> i : ℕ;  x✝¹ : i < n;  j : ℕ;  x✝ : j < n  ⊢ c j * (c i * b (v i) (v j)) = c i * b (v i) (v j) * c j -/ ring
lemma GF.i (f g) : Integrable fun y => b (sl y f) (sl y g) := ci (h.k (by fun_prop) (by fun_prop))
end
variable (o : ℕ → K) (p : ℕ → C(K,ℝ))
def N : ℕ → V K → V K → ℝ | 0,f,g => f o*g o | k+1,f,g => ∫ y, N k (sl y f) (sl y g)
def T (n : ℕ) : ℕ → ℕ → V K → V K → ℝ
  | 0,k,f,g => N o k f g
  | j+1,k,f,g => T n j (k+1) f g-∑ a ∈ range n, T n j k (co (p a) f) (co (p a) g)
lemma Ng (k) : GF (N o k) := by
  induction k with
  --> ⊢ GF (N o 0)
  | zero => exact ⟨by simp only [N]; fun_prop,by simp [N,mul_comm],by simp [N,add_mul],by simp [N,mul_assoc]⟩
  | succ k h =>
    --> h : GF (N o k)  ⊢ GF (N o (k + 1))
    refine ⟨?_,fun f g => ?_,fun f g e => ?_,fun c f g => ?_⟩ <;> simp only [N]
    --> ⊢ Continuous fun p => ∫ (y : K), N o k (sl y p.1) (sl y p.2)
    · exact cp (h.k (by fun_prop) (by fun_prop))
    --> f g : V K  ⊢ ∫ (y : K), N o k (sl y f) (sl y g) = ∫ (y : K), N o k (sl y g) (sl y f)
    · congr 1; ext y; /-> y : K  ⊢ N o k (sl y f) (sl y g) = N o k (sl y g) (sl y f) -/ exact h.s ..
    --> f g e : V K
    --> ⊢ ∫ (y : K), N o k (sl y (f + g)) (sl y e) = (∫ (y : K), N o k (sl y f) (sl y e)) + ∫ (y : K), N o k (sl y g) (sl y e)
    · rw [←integral_add (h.i ..) (h.i ..)]; simp only [←h.a]; /-> ⊢ ∫ (y : K), N o k (sl y (f + g)) (sl y e) = ∫ (a : K), N o k (sl a f + sl a g) (sl a e) -/ rfl
    --> c : ℝ;  f g : V K
    --> ⊢ ∫ (y : K), N o k (sl y (c • f)) (sl y g) = c * ∫ (y : K), N o k (sl y f) (sl y g)
    · simp only [←integral_const_mul,←h.m]; /-> ⊢ ∫ (y : K), N o k (sl y (c • f)) (sl y g) = ∫ (a : K), N o k (c • sl a f) (sl a g) -/ rfl
lemma Tg (n j k) : GF (T o p n j k) := by
  induction j generalizing k with
  --> ⊢ GF (T o p n 0 k)
  | zero => exact Ng o k
  | succ j h =>
    --> h : ∀ (k : ℕ), GF (T o p n j k)  ⊢ GF (T o p n (j + 1) k)
    refine ⟨?_,fun f g => ?_,fun f g e => ?_,fun c f g => ?_⟩ <;> simp only [T]
    --> ⊢ Continuous fun p_1 => T o p n j (k + 1) p_1.1 p_1.2 - ∑ a ∈ range n, T o p n j k (co (p a) p_1.1) (co (p a) p_1.2)
    · exact (h _).c.sub (continuous_finset_sum _ fun a _ => (h _).k (by fun_prop) (by fun_prop))
    --> f g : V K
    --> ⊢ T o p n j (k + 1) f g - ∑ a ∈ range n, T o p n j k (co (p a) f) (co (p a) g) = T o p n j (k + 1) g f - ∑ a ∈ range n, T o p n j k (co (p a) g) (co (p a) f)
    · rw [(h _).s f]; congr 1; /-> ⊢ ∑ a ∈ range n, T o p n j k (co (p a) f) (co (p a) g) = ∑ a ∈ range n, T o p n j k (co (p a) g) (co (p a) f) -/ exact sc fun _ _ => (h _).s ..
    --> f g e : V K
    --> ⊢ T o p n j (k + 1) (f + g) e - ∑ a ∈ range n, T o p n j k (co (p a) (f + g)) (co (p a) e) = T o p n j (k + 1) f e - ∑ a ∈ range n, T o p n j k (co (p a) f) (co (p a) e) + (T o p n j (k + 1) g e - ∑ a ∈ range n, T o p n j k (co (p a) g) (co (p a) e))
    · simp only [coadd,(h _).a,sum_add_distrib]; /-> ⊢ T o p n j (k + 1) f e + T o p n j (k + 1) g e - (∑ x ∈ range n, T o p n j k (co (p x) f) (co (p x) e) + ∑ x ∈ range n, T o p n j k (co (p x) g) (co (p x) e)) = T o p n j (k + 1) f e - ∑ x ∈ range n, T o p n j k (co (p x) f) (co (p x) e) + (T o p n j (k + 1) g e - ∑ x ∈ range n, T o p n j k (co (p x) g) (co (p x) e)) -/ ring
    --> c : ℝ;  f g : V K
    --> ⊢ T o p n j (k + 1) (c • f) g - ∑ a ∈ range n, T o p n j k (co (p a) (c • f)) (co (p a) g) = c * (T o p n j (k + 1) f g - ∑ a ∈ range n, T o p n j k (co (p a) f) (co (p a) g))
    · simp only [cosm,(h _).m,←mul_sum]; /-> ⊢ c * T o p n j (k + 1) f g - c * ∑ i ∈ range n, T o p n j k (co (p i) f) (co (p i) g) = c * (T o p n j (k + 1) f g - ∑ i ∈ range n, T o p n j k (co (p i) f) (co (p i) g)) -/ ring
lemma Ti (n j k) {f g} (a : Al (k+j+1) f) (b : Al (k+j+1) g) : HI (fun y => T o p n j k (sl y f) (sl y g)) (T o p n j (k+1) f g) := by
  induction j generalizing k f g with
  --> a : Al (k + 0 + 1) f;  b : Al (k + 0 + 1) g
  --> ⊢ HI (fun y => T o p n 0 k (sl y f) (sl y g)) (T o p n 0 (k + 1) f g)
  | zero => exact ⟨(Ng o k).i f g,rfl⟩
  | succ j h =>
    --> h : ∀ (k : ℕ) {f g : V K}, Al (k + j + 1) f → Al (k + j + 1) g → HI (fun y => T o p n j k (sl y f) (sl y g)) (T o p n j (k + 1) f g)
    --> a : Al (k + (j + 1) + 1) f;  b : Al (k + (j + 1) + 1) g
    --> ⊢ HI (fun y => T o p n (j + 1) k (sl y f) (sl y g)) (T o p n (j + 1) (k + 1) f g)
    have e : k+1+j+1=k+(j+1)+1 := by omega
    refine ((h (k+1) (e ▸ a) (e ▸ b)).sub (HI.rs (n:=n) fun i _ => h k (a.c (p i)) (b.c (p i)))).cg (fun y => ?_) rfl
    --> y : K
    --> ⊢ T o p n j (k + 1) (sl y f) (sl y g) - ∑ i ∈ range n, T o p n j k (sl y (co (p i) f)) (sl y (co (p i) g)) = T o p n (j + 1) k (sl y f) (sl y g)
    simp only [T,Al.sc (n:=k+j) a,Al.sc (n:=k+j) b,(Tg o p n j k).m,(Tg o p n j k).mr]; /-> ⊢ T o p n j (k + 1) (sl y f) (sl y g) - ∑ x ∈ range n, -1 * (-1 * T o p n j k (co (p x) (sl y f)) (co (p x) (sl y g))) = T o p n j (k + 1) (sl y f) (sl y g) - ∑ a ∈ range n, T o p n j k (co (p a) (sl y f)) (co (p a) (sl y g)) -/ simp
def Gr (n : ℕ) := ∀ c : ℕ → ℝ, ∫ y, (∑ i ∈ range n, c i*p i y)^2≤∑ i ∈ range n, c i*c i
lemma Tp {n} (G : Gr p n) (j k) {f} (a : Al (k+j) f) : 0≤ T o p n j k f f := by
  induction j generalizing f with
  | zero =>
    --> a : Al (k + 0) f  ⊢ 0 ≤ T o p n 0 k f f
    clear a; simp only [T]; induction k generalizing f with
    --> ⊢ 0 ≤ N o 0 f f
    | zero => exact mul_self_nonneg _
    --> h : ∀ {f : V K}, 0 ≤ N o k f f  ⊢ 0 ≤ N o (k + 1) f f
    | succ k h => exact integral_nonneg fun _ => h
  | succ j h =>
    --> h : ∀ {f : V K}, Al (k + j) f → 0 ≤ T o p n j k f f;  a : Al (k + (j + 1)) f
    --> ⊢ 0 ≤ T o p n (j + 1) k f f
    have g := Tg o p n j k
    --> g : GF (T o p n j k)
    have I := Ti o p n j k a a
    --> I : HI (fun y => T o p n j k (sl y f) (sl y f)) (T o p n j (k + 1) f f)
    rw [T]; generalize T o p n j k=b at *
    --> b : V K → V K → ℝ;  h : ∀ {f : V K}, Al (k + j) f → 0 ≤ b f f;  g : GF b
    --> I : HI (fun y => b (sl y f) (sl y f)) (T o p n j (k + 1) f f)
    --> ⊢ 0 ≤ T o p n j (k + 1) f f - ∑ a ∈ range n, b (co (p a) f) (co (p a) f)
    let v i := co (p i) f
    have A (i) : Al (k+j) (v i) := a.c _
    have S (i j) : HI (fun y => p i y*p j y) _ := HI.of (ci (by fun_prop))
    --> S : ∀ (i j : ℕ), HI (fun y => (p i) y * (p j) y) (∫ (x : K), (p i) x * (p j) x)
    have B (i) : HI (fun y => p i y*b (v i) (sl y f)) (b (v i) (v i)) := ⟨ci ((p i).2.mul (g.k (by fun_prop) (by fun_prop))),by simp only [g.s (v i) (sl _ _)]; /-> i : ℕ  ⊢ ∫ (x : K), (p i) x * b (sl x f) (v i) = b (v i) (v i) -/ exact (col (g.l (v i)) (p i) f).symm⟩
    have J := (I.sub ((HI.rs (n:=n) fun i _ => B i).mul 2)).add (HI.rs (n:=n) fun i _ => HI.rs (n:=n) fun j _ => (S i j).mul (b (v i) (v j)))
    --> J : HI (fun x => b (sl x f) (sl x f) - 2 * ∑ i ∈ range n, (p i) x * b (v i) (sl x f) + ∑ i ∈ range n, ∑ i_1 ∈ range n, b (v i) (v i_1) * ((p i) x * (p i_1) x)) (T o p n j (k + 1) f f - 2 * ∑ i ∈ range n, b (v i) (v i) + ∑ i ∈ range n, ∑ i_1 ∈ range n, b (v i) (v i_1) * ∫ (x : K), (p i) x * (p i_1) x)
    have u := (I.mul 0).le J fun y => by
      --> y : K
      --> ⊢ 0 * b (sl y f) (sl y f) ≤ b (sl y f) (sl y f) - 2 * ∑ i ∈ range n, (p i) y * b (v i) (sl y f) + ∑ i ∈ range n, ∑ i_1 ∈ range n, b (v i) (v i_1) * ((p i) y * (p i_1) y)
      have := h (f:=sl y f+∑ i ∈ range n, (-p i y) • v i) fun i I x => by
        --> i : ℕ;  I : i + 1 < k + j;  x : ℕ → K
        --> ⊢ (sl y f + ∑ i ∈ range n, -(p i) y • v i) (x ∘ ⇑(Equiv.swap i (i + 1))) = -(sl y f + ∑ i ∈ range n, -(p i) y • v i) x
        simp only [ContinuousMap.add_apply,Al.s (n:=k+j) a y i I,Al.lin A n _ i I]; /-> ⊢ -(sl y f) x + -(∑ i ∈ range n, -(p i) y • v i) x = -((sl y f) x + (∑ i ∈ range n, -(p i) y • v i) x) -/ ring
      --> this : 0 ≤ b (sl y f + ∑ i ∈ range n, -(p i) y • v i) (sl y f + ∑ i ∈ range n, -(p i) y • v i)
      rw [g.a,g.ar,g.ar,g.q,g.s _ (∑ i ∈ _, _),g.su] at this
      --> this : 0 ≤ b (sl y f) (sl y f) + ∑ i ∈ range n, b (-(p i) y • v i) (sl y f) + (∑ i ∈ range n, b (-(p i) y • v i) (sl y f) + ∑ i ∈ range n, ∑ j ∈ range n, -(p i) y * b (v i) (v j) * -(p j) y)
      simp only [g.m,neg_mul,mul_neg,neg_neg,sum_neg_distrib,mul_comm (p _ y) (b (v _) (v _)),mul_assoc] at this; /-> this : 0 ≤ b (sl y f) (sl y f) + -∑ x ∈ range n, (p x) y * b (v x) (sl y f) + (-∑ x ∈ range n, (p x) y * b (v x) (sl y f) + ∑ x ∈ range n, ∑ x_1 ∈ range n, b (v x) (v x_1) * ((p x) y * (p x_1) y)) -/ linarith
    --> u : 0 * T o p n j (k + 1) f f ≤ T o p n j (k + 1) f f - 2 * ∑ i ∈ range n, b (v i) (v i) + ∑ i ∈ range n, ∑ i_1 ∈ range n, b (v i) (v i_1) * ∫ (x : K), (p i) x * (p i_1) x
    have w := schur (n:=n) (A:=fun i j => (if i=j then 1 else 0)-∫ y, p i y*p j y) (G:=fun i j => b (v i) (v j)) (fun c => by
      --> c : ℕ → ℝ
      have t := G c
      --> t : ∫ (y : K), (∑ i ∈ range n, c i * (p i) y) ^ 2 ≤ ∑ i ∈ range n, c i * c i
      rw [((HI.rs (n:=n) fun i _ => HI.rs (n:=n) fun j _ => (S i j).mul (c i*c j)).cg (fun y => by rw [sq,sum_mul_sum]; exact sc fun _ _ => sc fun _ _ => by ring) rfl).2] at t
      --> t : ∑ i ∈ range n, ∑ i_1 ∈ range n, c i * c i_1 * ∫ (x : K), (p i) x * (p i_1) x ≤ ∑ i ∈ range n, c i * c i
      simp +contextual only [mul_sub,sub_mul,sum_sub_distrib,mul_ite,ite_mul,mul_zero,zero_mul,sum_ite_eq,if_true,mul_one]
      --> ⊢ 0 ≤ ∑ x ∈ range n, c x * c x - ∑ x ∈ range n, ∑ x_1 ∈ range n, (c x * ∫ (y : K), (p x) y * (p x_1) y) * c x_1
      simp only [mul_right_comm _ (integral _ _)]; linarith) (fun _ _ => g.s ..) fun c => by rw [←g.q]; /-> c : ℕ → ℝ  ⊢ 0 ≤ b (∑ i ∈ range n, c i • v i) (∑ i ∈ range n, c i • v i) -/ exact h (Al.lin A _ _)
    --> w : 0 ≤ ∑ i ∈ range n, ∑ j ∈ range n, ((if i = j then 1 else 0) - ∫ (y : K), (p i) y * (p j) y) * b (v i) (v j)
    simp +contextual only [sub_mul,sum_sub_distrib,ite_mul,zero_mul,sum_ite_eq,if_true,one_mul] at w
    --> w : 0 ≤ ∑ x ∈ range n, b (v x) (v x) - ∑ x ∈ range n, ∑ x_1 ∈ range n, (∫ (y : K), (p x) y * (p x_1) y) * b (v x) (v x_1)
    simp only [mul_comm (integral _ _)] at w
    --> w : 0 ≤ ∑ x ∈ range n, b (v x) (v x) - ∑ x ∈ range n, ∑ x_1 ∈ range n, b (v x) (v x_1) * ∫ (y : K), (p x) y * (p x_1) y
    dsimp only [v] at u w; /-> u : 0 * T o p n j (k + 1) f f ≤ T o p n j (k + 1) f f - 2 * ∑ i ∈ range n, b (co (p i) f) (co (p i) f) + ∑ i ∈ range n, ∑ i_1 ∈ range n, b (co (p i) f) (co (p i_1) f) * ∫ (x : K), (p i) x * (p i_1) x;  w : 0 ≤ ∑ x ∈ range n, b (co (p x) f) (co (p x) f) - ∑ x ∈ range n, ∑ x_1 ∈ range n, b (co (p x) f) (co (p x_1) f) * ∫ (y : K), (p x) y * (p x_1) y -/ linarith
lemma Ts {n} (G : Gr p n) (j k) {m} {A : ℕ → ℕ → ℝ} (a : ∀ c : ℕ → ℝ, 0≤∑ i ∈ range m, ∑ j ∈ range m, c i*A i j*c j) {v : ℕ → V K} (h : ∀ i, Al (k+j) (v i)) : 0≤∑ a ∈ range m, ∑ c ∈ range m, A a c*T o p n j k (v a) (v c) :=
  schur a (fun _ _ => (Tg ..).s ..) fun c => by rw [←(Tg o p n j k).q]; /-> ⊢ 0 ≤ T o p n j k (∑ i ∈ range m, c i • v i) (∑ i ∈ range m, c i • v i) -/ exact Tp o p G j k (Al.lin h _ _)
end TT

noncomputable section
open MeasureTheory Finset Real Filter Topology
set_option maxHeartbeats 1000000
open Numerics
variable [Fact Facts]
abbrev I4 := ℕ×ℕ×ℕ×ℕ
def Tu (s l p t : ℕ) : I4 := (tu s l p t 0,tu s l p t 1,tu s l p t 2,tu s l p t 3)
def dot4 (n : ℕ) (A G : ℕ → ℕ → ℕ → ℕ → ℝ) := ∑ a ∈ range n, ∑ b ∈ range n, ∑ c ∈ range n, ∑ d ∈ range n, A a b c d*G a b c d
lemma sect {s} (S : s<4) (G : I4 → I4 → ℝ) (sy : ∀ i j, G i j=G j i)
    (ps : ∀ n A, psd n A → ∀ v : ℕ → I4, 0≤∑ a ∈ range n, ∑ c ∈ range n, A a c*G (v a) (v c))
    (h1 : ∀ a b c d j, G (b,a,c,d) j= -G (a,b,c,d) j)
    (h2 : s=1 ∨ s=2 → ∀ a b c d j, G (a,c,b,d) j= -G (a,b,c,d) j)
    (h3 : s=2 → ∀ a b c d j, G (a,b,d,c) j= -G (a,b,c,d) j)
    (h4 : s=2 → ∀ a< mC, ∀ b< mC, ∀ c< mC, ∀ d< mC, xr (pl a b) (pl c d)%3=0 → ∀ j, G (a,b,c,d) j=0) :
    0≤ dot4 (da s) (KK s) fun a b c d => ∑ e ∈ range (dc s), ∑ f ∈ range (df s), G (a,b,e,f) (c,d,e,f) := by
  let D := range (da s) ×ˢ range (da s) ×ˢ range (dc s) ×ˢ range (df s)
  have re (F : I4 → ℝ) (z : ∀ i, (∀ j, G i j=0) → F i=0) : ∑ i ∈ D, F i=∑ l ∈ range 4, ∑ p ∈ range (nD s l), ∑ t ∈ range (nt s), F (Tu s l p t) := by
    symm; simp only [←sum_product']; rw [sum_sigma']
    --> ⊢ ∑ x ∈ (range 4).sigma fun x => range (nD s x) ×ˢ range (nt s), F (Tu s x.fst x.snd.1 x.snd.2) = ∑ i ∈ D, F i
    refine sum_bij_ne_zero (fun x _ _ => Tu s x.1 x.2.1 x.2.2) ?_ ?_ ?_ (fun _ _ _ => rfl)
    --> ⊢ ∀ a ∈ …, F (Tu s a.fst a.snd.1 a.snd.2) ≠ 0 → Tu s a.fst a.snd.1 a.snd.2 ∈ D
    · rintro ⟨l,p,t⟩ h _; simp at h; /-> l p t : ℕ;  h₂✝ : F (Tu s ⟨l, (p, t)⟩.fst ⟨l, (p, t)⟩.snd.1 ⟨l, (p, t)⟩.snd.2) ≠ 0;  h : l < 4 ∧ p < nD s l ∧ t < nt s  ⊢ Tu s ⟨l, (p, t)⟩.fst ⟨l, (p, t)⟩.snd.1 ⟨l, (p, t)⟩.snd.2 ∈ D -/ simpa [D,Tu] using (f18 s S l h.1 p h.2.1 t h.2.2).1
    --> ⊢ ∀ a₁ ∈ …, F (Tu s a₁.fst a₁.snd.1 a₁.snd.2) ≠ 0 → ∀ a₂ ∈ (range 4).sigma fun x => range (nD s x) ×ˢ range (nt s), F (Tu s a₂.fst a₂.snd.1 a₂.snd.2) ≠ 0 → Tu s a₁.fst a₁.snd.1 a₁.snd.2 = Tu s a₂.fst a₂.snd.1 a₂.snd.2 → a₁ = a₂
    · rintro ⟨l,p,t⟩ h _ ⟨m,q,u⟩ k _ e; simp [Tu] at h k e
      --> l p t : ℕ;  h₁₂✝ : F (Tu s ⟨l, (p, t)⟩.fst ⟨l, (p, t)⟩.snd.1 ⟨l, (p, t)⟩.snd.2) ≠ 0;  m q u : ℕ
      --> h₂₂✝ : F (Tu s ⟨m, (q, u)⟩.fst ⟨m, (q, u)⟩.snd.1 ⟨m, (q, u)⟩.snd.2) ≠ 0
      --> h : l < 4 ∧ p < nD s l ∧ t < nt s;  k : m < 4 ∧ q < nD s m ∧ u < nt s
      --> e : tu s l p t 0 = tu s m q u 0 ∧ tu s l p t 1 = tu s m q u 1 ∧ tu s l p t 2 = tu s m q u 2 ∧ tu s l p t 3 = tu s m q u 3
      --> ⊢ ⟨l, (p, t)⟩ = ⟨m, (q, u)⟩
      have a := (f18 s S l h.1 p h.2.1 t h.2.2).2.1
      --> a : IV s (tu s l p t 0) (tu s l p t 1) (tu s l p t 2) (tu s l p t 3) 0 = l ∧ IV s (tu s l p t 0) (tu s l p t 1) (tu s l p t 2) (tu s l p t 3) 1 = p ∧ IV s (tu s l p t 0) (tu s l p t 1) (tu s l p t 2) (tu s l p t 3) 2 = t
      have b := (f18 s S m k.1 q k.2.1 u k.2.2).2.1
      --> b : IV s (tu s m q u 0) (tu s m q u 1) (tu s m q u 2) (tu s m q u 3) 0 = m ∧ IV s (tu s m q u 0) (tu s m q u 1) (tu s m q u 2) (tu s m q u 3) 1 = q ∧ IV s (tu s m q u 0) (tu s m q u 1) (tu s m q u 2) (tu s m q u 3) 2 = u
      rw [e.1,e.2.1,e.2.2.1,e.2.2.2,b.1,b.2.1,b.2.2] at a; obtain ⟨rfl,rfl,rfl⟩ := a; /-> h : m < 4 ∧ q < nD s m ∧ u < nt s;  e : tu s m q u 0 = tu s m q u 0 ∧ tu s m q u 1 = tu s m q u 1 ∧ tu s m q u 2 = tu s m q u 2 ∧ tu s m q u 3 = tu s m q u 3  ⊢ ⟨m, (q, u)⟩ = ⟨m, (q, u)⟩ -/ rfl
    --> ⊢ ∀ b ∈ D, F b ≠ 0 → ∃ a, ∃ (_ : a ∈ …) (_ : F (Tu s a.fst a.snd.1 a.snd.2) ≠ 0), Tu s a.fst a.snd.1 a.snd.2 = b
    · rintro ⟨a,b,c,d⟩ h n; simp [D] at h; obtain ⟨A,B,C,E⟩ := h
      --> a b c d : ℕ;  n : F (a, b, c, d) ≠ 0;  A : a < da s;  B : b < da s;  C : c < dc s;  E : d < df s
      --> ⊢ ∃ a_1, ∃ (_ : a_1 ∈ …) (_ : F (Tu s a_1.fst a_1.snd.1 a_1.snd.2) ≠ 0), Tu s a_1.fst a_1.snd.1 a_1.snd.2 = (a, b, c, d)
      obtain ⟨j,J⟩ := not_forall.1 (mt (z _) n)
      --> j : I4;  J : ¬G (a, b, c, d) j = 0
      rcases f17 s S a A b B c C d E with e|⟨k,e⟩|⟨k,e⟩|⟨u,v,w,e⟩
      --> e : a = b
      · subst e; /-> n : F (a, a, c, d) ≠ 0;  B : a < da s;  J : ¬G (a, a, c, d) j = 0  ⊢ ∃ a_1, ∃ (_ : …) (_ : …), Tu s a_1.fst a_1.snd.1 a_1.snd.2 = (a, a, c, d) -/ exact (J (by linarith [h1 a a c d j])).elim
      --> k : s = 1 ∨ s = 2;  e : a = c ∨ b = c
      · refine (J ?_).elim; /-> ⊢ G (a, b, c, d) j = 0 -/ rcases e with e|e <;> subst c <;> linarith [h1 a a b d j,h2 k a a b d j,h2 k a b b d j]
      --> k : s = 2;  e : a = d ∨ b = d ∨ c = d ∨ xr (pl a b) (pl c d) % 3 = 0
      · refine (J ?_).elim; have h2 := h2 (.inr k); have := h3 k a b c d j
        --> h2 : ∀ (a b c d : ℕ) (j : I4), G (a, c, b, d) j = -G (a, b, c, d) j
        --> this : G (a, b, d, c) j = -G (a, b, c, d) j  ⊢ G (a, b, c, d) j = 0
        rcases e with e|e|e|e
        --> e : a = d
        · subst d; /-> n : F (a, b, c, a) ≠ 0;  E : a < df s;  J : ¬G (a, b, c, a) j = 0;  this : G (a, b, a, c) j = -G (a, b, c, a) j  ⊢ G (a, b, c, a) j = 0 -/ linarith [h1 a a b c j,h2 a a b c j]
        --> e : b = d
        · subst d; /-> n : F (a, b, c, b) ≠ 0;  E : b < df s;  J : ¬G (a, b, c, b) j = 0;  this : G (a, b, b, c) j = -G (a, b, c, b) j  ⊢ G (a, b, c, b) j = 0 -/ linarith [h2 a b b c j]
        --> e : c = d
        · subst d; /-> n : F (a, b, c, c) ≠ 0;  E : c < df s;  J : ¬G (a, b, c, c) j = 0;  this : G (a, b, c, c) j = -G (a, b, c, c) j  ⊢ G (a, b, c, c) j = 0 -/ linarith
        --> e : xr (pl a b) (pl c d) % 3 = 0
        · subst k; /-> S : 2 < 4;  h2 : 2 = 1 ∨ 2 = 2 → ∀ (a b c d : ℕ) (j : I4), G (a, c, b, d) j = -G (a, b, c, d) j;  h3 : 2 = 2 → ∀ (a b c d : ℕ) (j : I4), G (a, b, d, c) j = -G (a, b, c, d) j;  h4 : 2 = 2 → ∀ a < mC, ∀ b < mC, ∀ c < mC, ∀ d < mC, xr (pl a b) (pl c d) % 3 = 0 → ∀ (j : I4), G (a, b, c, d) j = 0;  A : a < da 2;  B : b < da 2;  C : c < dc 2;  E : d < df 2 -/ exact h4 rfl a A b B c C d E e j
      --> u : IV s a b c d 0 < 4;  v : IV s a b c d 1 < nD s (IV s a b c d 0);  w : IV s a b c d 2 < nt s
      --> e : tu s (IV s a b c d 0) (IV s a b c d 1) (IV s a b c d 2) 0 = a ∧ tu s (IV s a b c d 0) (IV s a b c d 1) (IV s a b c d 2) 1 = b ∧ tu s (IV s a b c d 0) (IV s a b c d 1) (IV s a b c d 2) 2 = c ∧ tu s (IV s a b c d 0) (IV s a b c d 1) (IV s a b c d 2) 3 = d
      · have e : Tu s (IV s a b c d 0) (IV s a b c d 1) (IV s a b c d 2)=(a,b,c,d) := by simpa [Tu] using e
        exact ⟨⟨IV s a b c d 0,IV s a b c d 1,IV s a b c d 2⟩,by simp [u,v,w],by simpa only [e] using n,e⟩
  let H (i j : I4) := if i.2.2.1=j.2.2.1 ∧ i.2.2.2=j.2.2.2 then KK s i.1 i.2.1 j.1 j.2.1 else 0
  refine le_of_le_of_eq (b:=∑ i ∈ D, ∑ j ∈ D, H i j*G i j) ?_ ?_
  swap
  --> ⊢ ∑ i ∈ D, ∑ j ∈ D, H i j * G i j = …
  · simp only [D,sum_product,dot4,mul_sum]; refine sc fun a _ => sc fun b _ => ?_
    --> a : ℕ;  x✝¹ : a < da s;  b : ℕ;  x✝ : b < da s
    --> ⊢ ∑ x ∈ range (dc s), ∑ y ∈ range (df s), ∑ x_1 ∈ range (da s), ∑ x_2 ∈ range (da s), ∑ x_3 ∈ range (dc s), ∑ y_1 ∈ range (df s), H (a, b, x, y) (x_1, x_2, x_3, y_1) * G (a, b, x, y) (x_1, x_2, x_3, y_1) = ∑ x ∈ range (da s), ∑ x_1 ∈ range (da s), ∑ x_2 ∈ range (dc s), ∑ i ∈ range (df s), KK s a b x x_1 * G (a, b, x_2, i) (x, x_1, x_2, i)
    symm; rw [sum_comm_cycle]; refine sc fun e E => ?_; rw [sum_comm_cycle]; refine sc fun f F => ?_
    --> e : ℕ;  E : e < dc s;  f : ℕ;  F : f < df s
    --> ⊢ ∑ x ∈ range (da s), ∑ y ∈ range (da s), KK s a b x y * G (a, b, e, f) (x, y, e, f) = ∑ x ∈ range (da s), ∑ x_1 ∈ range (da s), ∑ x_2 ∈ range (dc s), ∑ y ∈ range (df s), H (a, b, e, f) (x, x_1, x_2, y) * G (a, b, e, f) (x, x_1, x_2, y)
    simp [H,ite_and,E,F]
  --> ⊢ 0 ≤ ∑ i ∈ D, ∑ j ∈ D, H i j * G i j
  rw [re _ fun i h => by simp [h]]; refine sum_nonneg fun l L => ?_; rw [mem_range] at L
  --> l : ℕ;  L : l < 4
  --> ⊢ 0 ≤ ∑ p ∈ range (nD s l), ∑ t ∈ range (nt s), ∑ j ∈ D, H (Tu s l p t) j * G (Tu s l p t) j
  have sg (p) (P : p< nD s l) (t) (T : t< nt s) (j) : G (Tu s l p t) j=(-1)^t*G (Tu s l p 0) j := by
    induction t with
    --> T : 0 < nt s  ⊢ G (Tu s l p 0) j = (-1) ^ 0 * G (Tu s l p 0) j
    | zero => simp
    | succ t ih =>
      --> ih : t < nt s → G (Tu s l p t) j = (-1) ^ t * G (Tu s l p 0) j;  T : t + 1 < nt s
      --> ⊢ G (Tu s l p (t + 1)) j = (-1) ^ (t + 1) * G (Tu s l p 0) j
      rw [pow_succ,mul_right_comm,←ih (by omega),mul_neg_one]; unfold Tu
      --> ⊢ G (tu s l p (t + 1) 0, tu s l p (t + 1) 1, tu s l p (t + 1) 2, tu s l p (t + 1) 3) j = -G (tu s l p t 0, tu s l p t 1, tu s l p t 2, tu s l p t 3) j
      rcases (f18 s S l L p P t (by omega)).2.2.2 with e|⟨a,b,c,d⟩|⟨k,a,b,c,d⟩|⟨k,a,b,c,d⟩
      --> e : t + 1 = nt s
      · omega
      --> a : tu s l p (t + 1) 0 = tu s l p t 1;  b : tu s l p (t + 1) 1 = tu s l p t 0
      --> c : tu s l p (t + 1) 2 = tu s l p t 2;  d : tu s l p (t + 1) 3 = tu s l p t 3
      · rw [a,b,c,d,h1]
      --> k : s = 1 ∨ s = 2;  a : tu s l p (t + 1) 0 = tu s l p t 0;  b : tu s l p (t + 1) 1 = tu s l p t 2
      --> c : tu s l p (t + 1) 2 = tu s l p t 1;  d : tu s l p (t + 1) 3 = tu s l p t 3
      · rw [a,b,c,d,h2 k]
      --> k : s = 2;  a : tu s l p (t + 1) 0 = tu s l p t 0;  b : tu s l p (t + 1) 1 = tu s l p t 1
      --> c : tu s l p (t + 1) 2 = tu s l p t 3;  d : tu s l p (t + 1) 3 = tu s l p t 2
      · rw [a,b,c,d,h3 k]
  refine (ps _ _ (f21 s S l L) (Tu s l · 0)).trans_eq (sc fun p P => ?_)
  --> p : ℕ;  P : p < nD s l
  --> ⊢ ∑ c ∈ range (nD s l), (∑ t ∈ range (nt s), if msk s l c (tu s l p t 2) (tu s l p t 3) = 1 then ∑ u ∈ range (nt s), if tu s l p t 2 = tu s l c u 2 ∧ tu s l p t 3 = tu s l c u 3 then sn (t + u) * KK s (tu s l p t 0) (tu s l p t 1) (tu s l c u 0) (tu s l c u 1) else 0 else 0) * G (Tu s l p 0) (Tu s l c 0) = …
  simp only [sum_mul]; rw [sum_comm]; refine sc fun t T => ?_
  --> t : ℕ;  T : t < nt s
  --> ⊢ ∑ x ∈ range (nD s l), (if msk s l x (tu s l p t 2) (tu s l p t 3) = 1 then ∑ u ∈ range (nt s), if tu s l p t 2 = tu s l x u 2 ∧ tu s l p t 3 = tu s l x u 3 then sn (t + u) * KK s (tu s l p t 0) (tu s l p t 1) (tu s l x u 0) (tu s l x u 1) else 0 else 0) * G (Tu s l p 0) (Tu s l x 0) = …
  symm; rw [re _ fun i h => by rw [sy,h,mul_zero],sum_eq_single_of_mem l (mem_range.2 L)]
  --> ⊢ ∑ p_1 ∈ range (nD s l), ∑ t_1 ∈ range (nt s), H (Tu s l p t) (Tu s l p_1 t_1) * G (Tu s l p t) (Tu s l p_1 t_1) = …
  · refine sc fun q Q => ?_; split_ifs with m
    --> q : ℕ;  Q : q < nD s l;  m : msk s l q (tu s l p t 2) (tu s l p t 3) = 1
    --> ⊢ ∑ t_1 ∈ range (nt s), H (Tu s l p t) (Tu s l q t_1) * G (Tu s l p t) (Tu s l q t_1) = (∑ u ∈ range (nt s), if tu s l p t 2 = tu s l q u 2 ∧ tu s l p t 3 = tu s l q u 3 then sn (t + u) * KK s (tu s l p t 0) (tu s l p t 1) (tu s l q u 0) (tu s l q u 1) else 0) * G (Tu s l p 0) (Tu s l q 0)
    · rw [sum_mul]; refine sc fun u U => ?_
      --> u : ℕ;  U : u < nt s
      --> ⊢ H (Tu s l p t) (Tu s l q u) * G (Tu s l p t) (Tu s l q u) = (if … then … else 0) * G (Tu s l p 0) (Tu s l q 0)
      rw [sg p P t T,sy,sg q Q u U,sy]; simp only [H,Tu,sn]; split_ifs <;> ring
    --> q : ℕ;  Q : q < nD s l;  m : ¬msk s l q (tu s l p t 2) (tu s l p t 3) = 1
    --> ⊢ ∑ t_1 ∈ range (nt s), H (Tu s l p t) (Tu s l q t_1) * G (Tu s l p t) (Tu s l q t_1) = 0 * G (Tu s l p 0) (Tu s l q 0)
    · rw [zero_mul]; refine sum_eq_zero fun u U => mul_eq_zero_of_left (if_neg fun e => m ?_) _
      --> u : ℕ;  U : u ∈ range (nt s)
      --> e : (Tu s l p t).2.2.1 = (Tu s l q u).2.2.1 ∧ (Tu s l p t).2.2.2 = (Tu s l q u).2.2.2
      --> ⊢ msk s l q (tu s l p t 2) (tu s l p t 3) = 1
      simp only [Tu] at e; rw [e.1,e.2]; /-> e : tu s l p t 2 = tu s l q u 2 ∧ tu s l p t 3 = tu s l q u 3  ⊢ msk s l q (tu s l q u 2) (tu s l q u 3) = 1 -/ exact f20 s S l L q Q u (mem_range.1 U)
  --> ⊢ ∀ b ∈ range 4, b ≠ l → ∑ p_1 ∈ range (nD s b), ∑ t_1 ∈ range (nt s), H (Tu s l p t) (Tu s b p_1 t_1) * G (Tu s l p t) (Tu s b p_1 t_1) = 0
  · refine fun m M n => sum_eq_zero fun q Q => sum_eq_zero fun u U => mul_eq_zero_of_left (ite_eq_right_iff.2 fun e => ?_) _
    --> m : ℕ;  M : m ∈ range 4;  n : m ≠ l;  q : ℕ;  Q : q ∈ range (nD s m);  u : ℕ;  U : u ∈ range (nt s)
    --> e : (Tu s l p t).2.2.1 = (Tu s m q u).2.2.1 ∧ (Tu s l p t).2.2.2 = (Tu s m q u).2.2.2
    --> ⊢ KK s (Tu s l p t).1 (Tu s l p t).2.1 (Tu s m q u).1 (Tu s m q u).2.1 = 0
    rw [mem_range] at M Q U
    --> M : m < 4;  Q : q < nD s m;  U : u < nt s
    obtain ⟨a,-,b,-⟩ := f18 s S l L p P t T
    --> a : tu s l p t 0 < da s ∧ tu s l p t 1 < da s ∧ tu s l p t 2 < dc s ∧ tu s l p t 3 < df s
    --> b : xr (pl (tu s l p t 0) (tu s l p t 1)) (pl (tu s l p t 2) (tu s l p t 3)) = l
    obtain ⟨c,-,d,-⟩ := f18 s S m M q Q u U
    --> c : tu s m q u 0 < da s ∧ tu s m q u 1 < da s ∧ tu s m q u 2 < dc s ∧ tu s m q u 3 < df s
    --> d : xr (pl (tu s m q u 0) (tu s m q u 1)) (pl (tu s m q u 2) (tu s m q u 3)) = m
    refine (f19 s S _ a.1 _ a.2.1 _ c.1 _ c.2.1).resolve_left fun k => n ?_
    --> k : pl (tu s l p t 0) (tu s l p t 1) = pl (tu s m q u 0) (tu s m q u 1)  ⊢ m = l
    simp only [Tu] at e; /-> e : tu s l p t 2 = tu s m q u 2 ∧ tu s l p t 3 = tu s m q u 3 -/ rwa [k,e.1,e.2,d] at b
lemma half (n) (F : ℕ → ℕ → ℝ) (h : ∀ a b, F a b=F b a) (z : ∀ a, F a a=0) : ∑ a ∈ range n, ∑ b ∈ range n, F a b=∑ a ∈ range n, ∑ b ∈ range n, if b< a then 2*F a b else 0 := by
  rw [tri n F fun _ _ _ _ => h ..]; refine sc fun a A => ?_
  --> a : ℕ;  A : a < n  ⊢ 2 * ∑ s ∈ range a, F a s + F a a = ∑ b ∈ range n, if b < a then 2 * F a b else 0
  rw [z,add_zero,mul_sum,←sum_filter]; congr 1; ext b; simp; /-> b : ℕ  ⊢ b < a → b < n -/ omega
def NN (a b c d : ℕ) := ∑ l ∈ range 4, ∑ t ∈ range nN, NL l t a b*NL l t c d
lemma nne (n) (G : ℕ → ℕ → ℕ → ℕ → ℝ) (h : ∀ a b c d, G a b c d= -G b a c d) (k : ∀ a b c d, G a b c d= -G a b d c) : dot4 n (KK 3) G=dot4 n K3 G+dot4 n NN G := by
  have e (a b l t) : NL l t a b= -NL l t b a := by unfold NL; rw [show pl a b=pl b a from xrc _ _]; simp only [Na]; /-> ⊢ (if pl b a = l then Nd t a b - Nd t b a else 0) = -if pl b a = l then Nd t b a - Nd t a b else 0 -/ split_ifs <;> ring
  have z (a l t) : NL l t a a=0 := by linarith [e a a l t]
  rw [←sub_eq_iff_eq_add']; symm; unfold dot4
  --> ⊢ ∑ a ∈ range n, ∑ b ∈ range n, ∑ c ∈ range n, ∑ d ∈ range n, NN a b c d * G a b c d = ∑ a ∈ range n, ∑ b ∈ range n, ∑ c ∈ range n, ∑ d ∈ range n, KK 3 a b c d * G a b c d - ∑ a ∈ range n, ∑ b ∈ range n, ∑ c ∈ range n, ∑ d ∈ range n, K3 a b c d * G a b c d
  rw [half _ _ (fun a b => by simp [NN,e a b,h a b]) (by simp [NN,z])]
  --> ⊢ (∑ a ∈ range n, ∑ b ∈ range n, if b < a then 2 * … else 0) = …
  simp only [←sum_sub_distrib]; refine sc fun a _ => sc fun b _ => ?_
  --> a : ℕ;  x✝¹ : a < n;  b : ℕ;  x✝ : b < n
  --> ⊢ (if b < a then … else 0) = ∑ x ∈ range n, ∑ x_1 ∈ range n, (KK 3 a b x x_1 * G a b x x_1 - K3 a b x x_1 * G a b x x_1)
  split_ifs with B
  swap; /-> B : ¬b < a  ⊢ 0 = ∑ x ∈ range n, ∑ x_1 ∈ range n, (KK 3 a b x x_1 * G a b x x_1 - K3 a b x x_1 * G a b x x_1) -/ simp [KK,B]
  --> B : b < a
  --> ⊢ 2 * ∑ c ∈ range n, ∑ d ∈ range n, NN a b c d * G a b c d = ∑ x ∈ range n, ∑ x_1 ∈ range n, (KK 3 a b x x_1 * G a b x x_1 - K3 a b x x_1 * G a b x x_1)
  rw [half _ _ (fun c d => by simp [NN,e c d,k a b c d]) (by simp [NN,z])]
  --> ⊢ (2 * ∑ a_1 ∈ range n, ∑ b_1 ∈ range n, if b_1 < a_1 then 2 * (NN a b a_1 b_1 * G a b a_1 b_1) else 0) = …
  simp only [mul_sum]; refine sc fun c _ => sc fun d _ => ?_
  --> c : ℕ;  x✝¹ : c < n;  d : ℕ;  x✝ : d < n
  --> ⊢ (2 * if d < c then 2 * (NN a b c d * G a b c d) else 0) = KK 3 a b c d * G a b c d - K3 a b c d * G a b c d
  have : pl c d<4 := xr4 ..
  simp [KK,B,NN,NL,this,ite_and]; /-> ⊢ (if d < c then if pl a b = pl c d then 2 * (2 * ((∑ x ∈ range nN, Na a b x * Na c d x) * G a b c d)) else 0 else 0) = (K3 a b c d + if d < c then if pl a b = pl c d then 4 * ∑ x ∈ range nN, Na a b x * Na c d x else 0 else 0) * G a b c d - K3 a b c d * G a b c d -/ split_ifs <;> ring
lemma cut (F : ℕ → ℝ) : ∑ a ∈ range (nO 1), (if a< mC then F a else 0)=∑ a ∈ range mC, F a := by
  rw [←sum_filter]; congr 1; ext a; have := f16.1; simp; /-> a : ℕ;  this : mC ≤ nO 1  ⊢ a < mC → a < nO 1 -/ omega
lemma sdel (n) (F : ℕ → ℕ → ℝ) : ∑ a ∈ range n, ∑ c ∈ range n, (if a=c then F a c else 0)=∑ a ∈ range n, F a a := sc fun a A => by simp [A]
lemma dot1 (n) (A : ℕ → ℕ → ℝ) (u v : ℝ) (G) : dot4 n (fun a b c d => if b=d then u*A a c+(if a=c then v else 0) else 0) G=u*(∑ a ∈ range n, ∑ c ∈ range n, A a c*∑ b ∈ range n, G a b c b)+v*∑ a ∈ range n, ∑ b ∈ range n, G a b a b := by
  simp only [dot4,mul_sum,←sum_add_distrib]; refine sc fun a A => ?_
  --> a : ℕ;  A : a < n
  --> ⊢ ∑ x ∈ range n, ∑ x_1 ∈ range n, ∑ x_2 ∈ range n, (if x = x_2 then u * A✝ a x_1 + if a = x_1 then v else 0 else 0) * G a x x_1 x_2 = ∑ x ∈ range n, (∑ i ∈ range n, u * (A✝ a x * G a i x i) + v * G a x a x)
  conv_rhs => rw [sum_add_distrib,sum_comm,←sum_add_distrib]
  --> ⊢ … = ∑ x ∈ range n, (∑ x_1 ∈ range n, u * (A✝ a x_1 * G a x x_1 x) + v * G a x a x)
  exact sc fun b B => by simp [A,B,add_mul,sum_add_distrib,mul_assoc]
lemma dota (n A B G) : dot4 n (fun a b c d => A a b c d+B a b c d) G=dot4 n A G+dot4 n B G := by simp only [dot4,add_mul,sum_add_distrib]
lemma k3e (G) : dot4 (nO 1) K3 G=dot4 (nO 1) (fun a b c d => if b=d then 2*Ym a c+(if a=c then ee+zz else 0) else 0) G+(dot4 mC (fun a b c d => if b=d then 2*Bm a c+(if a=c then -zz else 0) else 0) G-dot4 mC Xm G) := by
  have this (A) : dot4 mC A G=dot4 (nO 1) (fun a b c d => if a< mC ∧ b< mC ∧ c< mC ∧ d< mC then A a b c d else 0) G := by
    simp only [dot4,ite_and,ite_mul,zero_mul,sum_ite_irrel,sum_const_zero,cut]
  rw [this,this]; simp only [dot4,←sum_sub_distrib,←sum_add_distrib,←sub_mul,←add_mul]
  refine sc fun a _ => sc fun b _ => sc fun c _ => sc fun d _ => ?_
  --> a : ℕ;  x✝³ : a < nO 1;  b : ℕ;  x✝² : b < nO 1;  c : ℕ;  x✝¹ : c < nO 1;  d : ℕ;  x✝ : d < nO 1
  --> ⊢ K3 a b c d * G a b c d = ((if b = d then … else 0) + ((if a < mC ∧ b < mC ∧ c < mC ∧ d < mC then … else 0) - if a < mC ∧ b < mC ∧ c < mC ∧ d < mC then Xm a b c d else 0)) * G a b c d
  congr 1; unfold K3; clear this; /-> ⊢ ((if b = d then (2 * Ym a c + if a = c then ee + zz else 0) + if a < mC ∧ b < mC ∧ c < mC then 2 * Bm a c - if a = c then zz else 0 else 0 else 0) - …) = (if b = d then 2 * Ym a c + if a = c then ee + zz else 0 else 0) + ((if a < mC ∧ b < mC ∧ c < mC ∧ d < mC then if b = d then 2 * Bm a c + if a = c then -zz else 0 else 0 else 0) - if a < mC ∧ b < mC ∧ c < mC ∧ d < mC then Xm a b c d else 0) -/ grind (splits:=40)
open TT in
lemma alg {K : Type} [MetricSpace K] [CompactSpace K] [MeasureSpace K] [BorelSpace K] [IsFiniteMeasure (volume : Measure K)] (o : ℕ → K) (p : ℕ → C(K,ℝ)) (G : Gr p (nO 1)) {f : V K} (h : Al 4 f)
    (z : ∀ a< mC, ∀ b< mC, ∀ c< mC, ∀ d< mC, xr (pl a b) (pl c d)%3=0 → co (p d) (co (p c) (co (p b) (co (p a) f))) o=0) :
    ee*N o 4 f f+2*∑ a ∈ range (nO 1), ∑ c ∈ range (nO 1), Am a c*N o 3 (co (p a) f) (co (p c) f)≤ dot4 (nO 1) NN fun a b c d => N o 2 (co (p b) (co (p a) f)) (co (p d) (co (p c) f)) := by
  have g : Gr p mC := fun c => by
    --> c : ℕ → ℝ  ⊢ ∫ (y : K), (∑ i ∈ range mC, c i * (p i) y) ^ 2 ≤ ∑ i ∈ range mC, c i * c i
    have := G fun a => if a< mC then c a else 0
    --> this : ∫ (y : K), (∑ i ∈ range (nO 1), (if i < mC then c i else 0) * (p i) y) ^ 2 ≤ ∑ i ∈ range (nO 1), (if i < mC then c i else 0) * if i < mC then c i else 0
    simp only [ite_mul,zero_mul,cut] at this; /-> this : ∫ (y : K), (∑ a ∈ range mC, c a * (p a) y) ^ 2 ≤ ∑ a ∈ range mC, c a * if a < mC then c a else 0 -/ exact this.trans_eq (by simp only [mul_ite,mul_zero]; /-> ⊢ (∑ x ∈ range mC, if x < mC then c x * c x else 0) = ∑ i ∈ range mC, c i * c i -/ exact sc fun a A => if_pos A)
  have ng (j k u v) := ((Tg o p mC j k).m (-1) u v).trans (neg_one_mul _)
  --> ng : ∀ (j k : ℕ) (u v : V K), T o p mC j k (-1 • u) v = -T o p mC j k u v
  have p2 (s j k) (S : s=0 ∨ s=3) (e : k+j=2) := sect (s:=s) (by omega) (fun i l => T o p mC j k (co (p i.2.1) (co (p i.1) f)) (co (p l.2.1) (co (p l.1) f))) (fun _ _ => (Tg ..).s ..)
    (fun n A a v => Ts o p g j k a fun i => by rw [e]; exact (h.c _).c _) (fun a b c d j => by dsimp only; rw [h.cc (p b),ng]) (by omega) (by omega) (by omega)
  --> p2 : ∀ (s j k : ℕ), s = 0 ∨ s = 3 → k + j = 2 → 0 ≤ dot4 (da s) (KK s) fun a b c d => ∑ e ∈ range (dc s), ∑ f_1 ∈ range (df s), T o p mC j k (co (p (a, b, e, f_1).2.1) (co (p (a, b, e, f_1).1) f)) (co (p (c, d, e, f_1).2.1) (co (p (c, d, e, f_1).1) f))
  have a0 := p2 0 2 0 (by simp) rfl
  --> a0 : 0 ≤ dot4 (da 0) (KK 0) fun a b c d => ∑ e ∈ range (dc 0), ∑ f_1 ∈ range (df 0), T o p mC 2 0 (co (p (a, b, e, f_1).2.1) (co (p (a, b, e, f_1).1) f)) (co (p (c, d, e, f_1).2.1) (co (p (c, d, e, f_1).1) f))
  have a3 := p2 3 0 2 (by simp) rfl
  --> a3 : 0 ≤ dot4 (da 3) (KK 3) fun a b c d => ∑ e ∈ range (dc 3), ∑ f_1 ∈ range (df 3), T o p mC 0 2 (co (p (a, b, e, f_1).2.1) (co (p (a, b, e, f_1).1) f)) (co (p (c, d, e, f_1).2.1) (co (p (c, d, e, f_1).1) f))
  have a1 := sect (s:=1) (by omega) (fun i l => T o p mC 1 0 (co (p i.2.2.1) (co (p i.2.1) (co (p i.1) f))) (co (p l.2.2.1) (co (p l.2.1) (co (p l.1) f)))) (fun _ _ => (Tg ..).s ..)
    (fun n A a v => Ts o p g 1 0 a fun i => ((h.c _).c _).c _) (fun a b c d j => by dsimp only; rw [h.cc (p b),cosm,ng]) (fun _ a b c d j => by dsimp only; rw [(h.c (p a)).cc (p c),ng]) (by omega) (by omega)
  --> a1 : 0 ≤ dot4 (da 1) (KK 1) fun a b c d => ∑ e ∈ range (dc 1), ∑ f_1 ∈ range (df 1), T o p mC 1 0 (co (p (a, b, e, f_1).2.2.1) (co (p (a, b, e, f_1).2.1) (co (p (a, b, e, f_1).1) f))) (co (p (c, d, e, f_1).2.2.1) (co (p (c, d, e, f_1).2.1) (co (p (c, d, e, f_1).1) f)))
  have a2 := sect (s:=2) (by omega) (fun i l => T o p mC 0 0 (co (p i.2.2.2) (co (p i.2.2.1) (co (p i.2.1) (co (p i.1) f)))) (co (p l.2.2.2) (co (p l.2.2.1) (co (p l.2.1) (co (p l.1) f))))) (fun _ _ => (Tg ..).s ..)
    (fun n A a v => Ts o p g 0 0 a fun i => (((h.c _).c _).c _).c _) (fun a b c d j => by dsimp only; rw [h.cc (p b),cosm,cosm,ng]) (fun _ a b c d j => by dsimp only; rw [(h.c (p a)).cc (p c),cosm,ng]) (fun _ a b c d j => by dsimp only; /-> x✝ : 2 = 2;  a b c d : ℕ;  j : I4  ⊢ T o p mC 0 0 (co (p c) (co (p d) (co (p b) (co (p a) f)))) (co (p j.2.2.2) (co (p j.2.2.1) (co (p j.2.1) (co (p j.1) f)))) = -T o p mC 0 0 (co (p d) (co (p c) (co (p b) (co (p a) f)))) (co (p j.2.2.2) (co (p j.2.2.1) (co (p j.2.1) (co (p j.1) f)))) -/ rw [((h.c (p a)).c (p b)).cc (p d),ng])
    (fun _ a A b B c C d D e j => mul_eq_zero_of_left (z a A b B c C d D e) _)
  --> a2 : 0 ≤ dot4 (da 2) (KK 2) fun a b c d => ∑ e ∈ range (dc 2), ∑ f_1 ∈ range (df 2), T o p mC 0 0 (co (p (a, b, e, f_1).2.2.2) (co (p (a, b, e, f_1).2.2.1) (co (p (a, b, e, f_1).2.1) (co (p (a, b, e, f_1).1) f)))) (co (p (c, d, e, f_1).2.2.2) (co (p (c, d, e, f_1).2.2.1) (co (p (c, d, e, f_1).2.1) (co (p (c, d, e, f_1).1) f))))
  have b0 := mul_nonneg f16.2.1 (Tp o p g 4 0 h)
  --> b0 : 0 ≤ zz * T o p mC 4 0 f f
  have b1 := mul_nonneg f16.2.2.1 (Tp o p G 2 2 h)
  --> b1 : 0 ≤ (-ee - zz) * T o p (nO 1) 2 2 f f
  have b2 := Ts o p G 1 2 f16.2.2.2.1 fun a => h.c (p a)
  --> b2 : 0 ≤ ∑ a ∈ range (nO 1), ∑ c ∈ range (nO 1), Ym a c * T o p (nO 1) 1 2 (co (p a) f) (co (p c) f)
  have b3 := Ts o p g 3 0 f16.2.2.2.2 fun a => h.c (p a)
  --> b3 : 0 ≤ ∑ a ∈ range mC, ∑ c ∈ range mC, (Bm a c + if a = c then zz else 0) * T o p mC 3 0 (co (p a) f) (co (p c) f)
  have k0 : KK 0=fun a b c d => Xm a b c d+if b=d then 4*Bm a c+(if a=c then zz else 0) else 0 := by ext; /-> x✝³ x✝² x✝¹ x✝ : ℕ  ⊢ KK 0 x✝³ x✝² x✝¹ x✝ = Xm x✝³ x✝² x✝¹ x✝ + if x✝² = x✝ then 4 * Bm x✝³ x✝¹ + if x✝³ = x✝¹ then zz else 0 else 0 -/ simp [KK,K2]
  have k1 : KK 1=fun a b c d => Xm a b c d+if b=d then 1*Bm a c+(if a=c then 0 else 0) else 0 := by ext; /-> x✝³ x✝² x✝¹ x✝ : ℕ  ⊢ KK 1 x✝³ x✝² x✝¹ x✝ = Xm x✝³ x✝² x✝¹ x✝ + if x✝² = x✝ then 1 * Bm x✝³ x✝¹ + if x✝³ = x✝¹ then 0 else 0 else 0 -/ simp [KK,K2]
  have k2 : KK 2=Xm := by ext; /-> x✝³ x✝² x✝¹ x✝ : ℕ  ⊢ KK 2 x✝³ x✝² x✝¹ x✝ = Xm x✝³ x✝² x✝¹ x✝ -/ simp [KK,K2]
  rw [k0,dota,dot1] at a0; rw [k1,dota,dot1] at a1; rw [k2] at a2
  --> a2 : 0 ≤ dot4 (da 2) Xm …
  norm_num [da,dc,df] at a0 a1 a2 a3
  --> a0 : 0 ≤ (dot4 mC Xm fun a b c d => T o p mC 2 0 (co (p b) (co (p a) f)) (co (p d) (co (p c) f))) + (4 * ∑ x ∈ range mC, ∑ x_1 ∈ range mC, Bm x x_1 * ∑ x_2 ∈ range mC, T o p mC 2 0 (co (p x_2) (co (p x) f)) (co (p x_2) (co (p x_1) f)) + zz * ∑ x ∈ range mC, ∑ x_1 ∈ range mC, T o p mC 2 0 (co (p x_1) (co (p x) f)) (co (p x_1) (co (p x) f)))
  --> a1 : 0 ≤ (dot4 mC Xm fun a b c d => ∑ x ∈ range mC, T o p mC 1 0 (co (p x) (co (p b) (co (p a) f))) (co (p x) (co (p d) (co (p c) f)))) + ∑ x ∈ range mC, ∑ x_1 ∈ range mC, Bm x x_1 * ∑ x_2 ∈ range mC, ∑ x_3 ∈ range mC, T o p mC 1 0 (co (p x_3) (co (p x_2) (co (p x) f))) (co (p x_3) (co (p x_2) (co (p x_1) f)))
  --> a2 : 0 ≤ dot4 mC Xm fun a b c d => ∑ x ∈ range mC, ∑ x_1 ∈ range mC, T o p mC 0 0 (co (p x_1) (co (p x) (co (p b) (co (p a) f)))) (co (p x_1) (co (p x) (co (p d) (co (p c) f))))
  --> a3 : 0 ≤ dot4 (nO 1) (KK 3) fun a b c d => T o p mC 0 2 (co (p b) (co (p a) f)) (co (p d) (co (p c) f))
  rw [nne _ _ (fun a b c d => by rw [h.cc (p a),ng]) (fun a b c d => by rw [h.cc (p c) (p d),(Tg o p mC 0 2).mr,neg_one_mul]),k3e,dot1,dot1] at a3
  have y (F : ℕ → ℕ → ℝ) : ∑ a ∈ range (nO 1), ∑ c ∈ range (nO 1), Ym a c*F a c=(-ee-zz)*∑ a ∈ range (nO 1), F a a-∑ a ∈ range (nO 1), ∑ c ∈ range (nO 1), Am a c*F a c+(zz*∑ a ∈ range mC, F a a-∑ a ∈ range mC, ∑ c ∈ range mC, Bm a c*F a c) := by
    simp only [Ym,add_mul,sub_mul,ite_and,ite_mul,zero_mul,sum_add_distrib,sum_sub_distrib,sum_ite_irrel,sum_const_zero,cut,sdel,mul_sum]
  have y := y fun a c => N o 3 (co (p a) f) (co (p c) f)
  --> y : ∑ a ∈ range (nO 1), ∑ c ∈ range (nO 1), Ym a c * N o 3 (co (p a) f) (co (p c) f) = (-ee - zz) * ∑ a ∈ range (nO 1), N o 3 (co (p a) f) (co (p a) f) - ∑ a ∈ range (nO 1), ∑ c ∈ range (nO 1), Am a c * N o 3 (co (p a) f) (co (p c) f) + (zz * ∑ a ∈ range mC, N o 3 (co (p a) f) (co (p a) f) - ∑ a ∈ range mC, ∑ c ∈ range mC, Bm a c * N o 3 (co (p a) f) (co (p c) f))
  simp only [add_mul,ite_mul,zero_mul,sum_add_distrib,sdel,←mul_sum] at b3
  --> b3 : 0 ≤ ∑ x ∈ range mC, ∑ x_1 ∈ range mC, Bm x x_1 * T o p mC 3 0 (co (p x) f) (co (p x_1) f) + zz * ∑ i ∈ range mC, T o p mC 3 0 (co (p i) f) (co (p i) f)
  simp only [dot4,T,Nat.reduceAdd,mul_sub,sum_sub_distrib] at a0 a1 a2 a3 b0 b1 b2 b3 ⊢
  --> a2 : 0 ≤ ∑ a ∈ range mC, ∑ b ∈ range mC, ∑ c ∈ range mC, ∑ d ∈ range mC, Xm a b c d * ∑ x ∈ range mC, ∑ x_1 ∈ range mC, N o 0 … …
  --> b1 : 0 ≤ (-ee - zz) * N o 4 f f - (-ee - zz) * ∑ a ∈ range (nO 1), N o 3 (co (p a) f) (co (p a) f) - ((-ee - zz) * ∑ a ∈ range (nO 1), N o 3 (co (p a) f) (co (p a) f) - (-ee - zz) * ∑ x ∈ range (nO 1), ∑ a ∈ range (nO 1), N o 2 (co (p a) (co (p x) f)) (co (p a) (co (p x) f)))
  --> b2 : 0 ≤ ∑ x ∈ range (nO 1), ∑ x_1 ∈ range (nO 1), Ym x x_1 * N o 3 (co (p x) f) (co (p x_1) f) - ∑ x ∈ range (nO 1), ∑ x_1 ∈ range (nO 1), Ym x x_1 * ∑ a ∈ range (nO 1), N o 2 (co (p a) (co (p x) f)) (co (p a) (co (p x_1) f))
  --> ⊢ … ≤ ∑ x ∈ range (nO 1), ∑ x_1 ∈ range (nO 1), ∑ x_2 ∈ range (nO 1), ∑ x_3 ∈ range (nO 1), NN x x_1 x_2 x_3 * N o 2 (co (p x_1) (co (p x) f)) (co (p x_3) (co (p x_2) f))
  linarith

end
noncomputable section
open MeasureTheory Finset Real Filter Topology
set_option maxHeartbeats 1000000
open Numerics
variable [Fact Facts]
abbrev Y4 := X×X×X×X
instance hv2 : (volume : Measure (X×X)).IsAddHaarMeasure := Measure.prod.instIsAddHaarMeasure _ _
instance hv3 : (volume : Measure (X×X×X)).IsAddHaarMeasure := Measure.prod.instIsAddHaarMeasure _ _
instance hv4 : (volume : Measure Y4).IsAddHaarMeasure := Measure.prod.instIsAddHaarMeasure _ _
abbrev KB (R : ℝ) := ↥(Metric.closedBall (0:X) R)
instance kbm (R) : MeasureSpace (KB R) := Measure.Subtype.measureSpace
instance kbf (R) : IsFiniteMeasure (volume : Measure (KB R)) := ⟨by rw [Measure.Subtype.volume_univ measurableSet_closedBall.nullMeasurableSet]; exact measure_closedBall_lt_top⟩
section
variable {Y : Type} [NormedAddCommGroup Y] [ProperSpace Y] [MeasureSpace Y] [BorelSpace Y] [(volume : Measure Y).IsAddHaarMeasure] {R : ℝ}
def CS (R : ℝ) (F : Y → ℝ) := Continuous F ∧ ∀ p, R<‖p‖ → F p=0
lemma CS.k {F : Y → ℝ} (h : CS R F) : HasCompactSupport F := .intro (isCompact_closedBall 0 R) fun p k => h.2 p (by simpa using k)
lemma CS.i {F : Y → ℝ} (h : CS R F) : Integrable F := h.1.integrable_of_hasCompactSupport h.k
lemma CS.mul {F G : Y → ℝ} (h : CS R F) (k : CS R G) : CS R fun x => F x*G x := ⟨h.1.mul k.1,fun p P => by simp [h.2 p P]⟩
lemma CS.ex {F : Y → ℝ} (c : Continuous F) (h : HasCompactSupport F) : ∃ R>0, CS R F := by
  obtain ⟨R,a,b⟩ := h.exists_pos_le_norm; /-> R : ℝ;  a : 0 < R;  b : ∀ (x : Y), R ≤ ‖x‖ → F x = 0 -/ exact ⟨R,a,c,fun p P => b p P.le⟩
lemma CS.s {F : X×Y → ℝ} (h : CS R F) (x) : CS R fun y => F (x,y) := ⟨h.1.comp (by fun_prop),fun p P => h.2 _ (lt_max_of_lt_right P)⟩
lemma CS.t {F : X×Y → ℝ} (h : CS R F) (y) : CS R fun x => F (x,y) := ⟨h.1.comp (by fun_prop),fun p P => h.2 _ (lt_max_of_lt_left P)⟩
lemma CS.l {F : X → ℝ} (h : CS R F) : L2 F := ⟨h.1,h.1.memLp_of_hasCompactSupport h.k⟩
lemma kb1 {F : X → ℝ} (h : ∀ p, R<‖p‖ → F p=0) : ∫ x : KB R, F x=∫ x, F x :=
  (integral_subtype measurableSet_closedBall F).trans (setIntegral_eq_integral_of_forall_compl_eq_zero fun p k => h p (by simpa using k))
lemma CS.p {F : X×Y → ℝ} (h : CS R F) {v : KB R → ℝ} (k : ∀ x : KB R, HI (fun y => F (x,y)) (v x)) : HI F (∫ x, v x) := by
  have i : Integrable F := h.1.integrable_of_hasCompactSupport (.intro (isCompact_closedBall 0 R) fun p k => h.2 p (by simpa using k))
  refine ⟨i,(integral_prod F i).trans ?_⟩
  --> ⊢ ∫ (x : X) (y : Y), F (x, y) = ∫ (x : KB R), v x
  rw [←kb1 (R:=R) fun x P => by simp [fun y => h.2 (x,y) (lt_max_of_lt_left P)]]; /-> ⊢ ∫ (x : KB R) (y : Y), F (↑x, y) = ∫ (x : KB R), v x -/ simp only [(k _).2]
def ct (a : ℕ) (F : X×Y → ℝ) (y : Y) := ∫ x, ph 1 a x*F (x,y)
lemma CS.e {F : X → ℝ} (h : CS R F) (a) : ∫ x : KB R, ph 1 a x*F x=∫ x, ph 1 a x*F x := kb1 (F:=fun x => ph 1 a x*F x) fun p P => by simp [h.2 p P]
@[fun_prop] lemma phc (b a) : ContDiff ℝ (⊤:ℕ∞) (ph b a) := by unfold ph lin pr ga d2; /-> ⊢ ContDiff ℝ ↑⊤ fun x => ∑ i ∈ range (nP b), Co b a i * rexp (-al b i * ∑ k, (x k - Ce b i k) ^ 2) -/ fun_prop
@[fun_prop] lemma phk (b a) : Continuous (ph b a) := (phc b a).continuous
lemma CS.c {F : X×Y → ℝ} (h : CS R F) (a) : CS R (ct a F) := by
  unfold ct; refine ⟨?_,fun p P => by simp [fun x => h.2 (x,p) (lt_max_of_lt_right P)]⟩
  --> ⊢ Continuous[PseudoMetricSpace.toUniformSpace.toTopologicalSpace, _] fun y => ∫ (x : X), ph 1 a x * F (x, y)
  simp only [←(h.t _).e]; have := h.1; apply TT.cp; /-> this : Continuous[PseudoMetricSpace.toUniformSpace.toTopologicalSpace, _] F  ⊢ Continuous[instTopologicalSpaceProd, _] fun p => ph 1 a ↑p.2 * F (↑p.2, p.1) -/ fun_prop
lemma clI {F : X×Y → ℝ} (c : Continuous F) (k : HasCompactSupport F) {A : Y → X} (a : Continuous A) : Integrable fun p => F p*cl p.1 (A p.2) := by
  let e : X×Y ≃ₜ X×Y := ⟨⟨fun p => (p.1+A p.2,p.2),fun p => (p.1-A p.2,p.2),fun _ => by simp,fun _ => by simp⟩,by fun_prop,by fun_prop⟩
  have l : Integrable (fun p : X×Y => F (e p)*cl p.1 0) := by
    have l : LocallyIntegrable fun p : X×Y => cl p.1 0 := fun p => ⟨_,prod_mem_nhds (Metric.closedBall_mem_nhds p.1 one_pos) (Metric.closedBall_mem_nhds p.2 one_pos),by
      --> p : X × Y
      --> ⊢ IntegrableOn (fun p => cl p.1 0) (Metric.closedBall p.1 1 ×ˢ Metric.closedBall p.2 1) volume
      have := Integrable.mul_prod (cloc.integrableOn_isCompact (isCompact_closedBall p.1 1)) ((locallyIntegrable_const (μ:=volume) (1:ℝ)).integrableOn_isCompact (isCompact_closedBall p.2 1))
      --> this : Integrable (fun z => cl z.1 0 * 1) ((volume.restrict (Metric.closedBall p.1 1)).prod (volume.restrict (Metric.closedBall p.2 1)))
      simp only [mul_one,Measure.prod_restrict] at this; /-> this : Integrable (fun z => cl z.1 0) ((volume.prod volume).restrict (Metric.closedBall p.1 1 ×ˢ Metric.closedBall p.2 1)) -/ exact this⟩
    exact l.integrable_smul_left_of_hasCompactSupport (c.comp e.continuous) (k.comp_homeomorph e)
  have m := (MeasurePreserving.id (volume : Measure Y)).skew_product (g:=fun y (x : X) => x-A y) (μc:=volume) (μd:=volume) (Continuous.measurable (by unfold Function.uncurry; fun_prop)) (.of_forall fun y => (measurePreserving_sub_right volume (A y)).map_eq)
  --> m : MeasurePreserving (fun p => (id p.1, p.2 - A p.1)) (volume.prod volume) (volume.prod volume)
  exact (m.integrable_comp_of_integrable (Integrable.swap l)).swap.congr (.of_forall fun p => by simp [e,cls])
end
def Dk (u : Y4 → ℝ) (k : Fin 3) (p : Y4) := fderiv ℝ u p (Pi.single k 1,0)
structure St (u : Y4 → ℝ) : Prop where
  d : ContDiff ℝ (⊤:ℕ∞) u
  a : ∀ x y z w, u (y,x,z,w)= -u (x,y,z,w)
  b : ∀ x y z w, u (x,z,y,w)= -u (x,y,z,w)
  c : ∀ x y z w, u (x,y,w,z)= -u (x,y,z,w)
  g : ∀ x y z w, u (rf 3 x,rf 3 y,rf 3 z,rf 3 w)= -u (x,y,z,w)
def den (u : Y4 → ℝ) (p : Y4) := 2*∑ k, Dk u k p^2-4*Vc p.1*u p^2+6*(u p^2*cl p.1 p.2.1)
lemma Dkd {u} (h : ContDiff ℝ (⊤:ℕ∞) u) (k y) : HD k (fun x => u (x,y)) fun x => Dk u k (x,y) := fun x =>
  ⟨_,(h.differentiable (by simp) (x,y)).hasFDerivAt.comp x (hasFDerivAt_prodMk_left x y),rfl⟩
lemma par {a} (A : a< mC) {F G : X → ℝ} {s : ℝ} (h : ∀ x, F (rf 3 x)=s*G x) : ∫ x, ph 1 a x*F x=(sg (lb 1 a) 3*s)*∫ x, ph 1 a x*G x := by
  rw [←rfi 3,←integral_const_mul]; congr 1; ext x; rw [h,phg i3 (A.trans_le f16.1) (by simp)]; /-> x : X  ⊢ sg (lb 1 a) 3 * ph 1 a x * (s * G x) = sg (lb 1 a) 3 * s * (ph 1 a x * G x) -/ ring
open TT in
lemma low {u} (h : St u) (k : HasCompactSupport u) : Integrable (den u) ∧ (6*ee-4*(0.618+de))*∫ p, u p^2≤∫ p, den u p := by
  obtain ⟨R,r,s⟩ := CS.ex h.d.continuous k
  --> R : ℝ;  r : R > 0;  s : CS R u
  let o : ℕ → KB R := fun _ => ⟨0,by simpa using r.le⟩
  let p (a : ℕ) : C(KB R,ℝ) := ⟨fun x => ph 1 a x,by fun_prop⟩
  let f : V (KB R) := ⟨fun x => u (x 0,x 1,x 2,x 3),s.1.comp (by fun_prop)⟩
  have e1 (a x) : co (p a) f x=ct a u ((x 0).1,(x 1).1,(x 2).1) := by rw [coa]; /-> ⊢ ∫ (y : KB R), (p a) y * f (TT.cs y x) = ct a u (↑(x 0), ↑(x 1), ↑(x 2)) -/ exact (s.t (x 0,x 1,x 2)).e a
  have e2 (a b x) : co (p b) (co (p a) f) x=ct b (ct a u) ((x 0).1,(x 1).1) := by rw [coa]; simp only [e1]; /-> ⊢ ∫ (y : KB R), (p b) y * ct a u (↑(TT.cs y x 0), ↑(TT.cs y x 1), ↑(TT.cs y x 2)) = ct b (ct a u) (↑(x 0), ↑(x 1)) -/ exact ((s.c a).t (x 0,x 1)).e b
  have e3 (a b c x) : co (p c) (co (p b) (co (p a) f)) x=ct c (ct b (ct a u)) (x 0).1 := by rw [coa]; simp only [e2]; /-> ⊢ ∫ (y : KB R), (p c) y * ct b (ct a u) (↑(TT.cs y x 0), ↑(TT.cs y x 1)) = ct c (ct b (ct a u)) ↑(x 0) -/ exact (((s.c a).c b).t (x 0)).e c
  have A := alg o p (fun c => by
    --> c : ℕ → ℝ  ⊢ ∫ (y : KB R), (∑ i ∈ range (nO 1), c i * (p i) y) ^ 2 ≤ ∑ i ∈ range (nO 1), c i * c i
    have l := L2.lin (n:=nO 1) c fun a _ => (phH i3 a).l
    --> l : L2 (lin (nO 1) c (ph 1))
    have i := l.hi l
    --> i : HI (fun x => lin (nO 1) c (ph 1) x * lin (nO 1) c (ph 1) x) (ip (lin (nO 1) c (ph 1)) (lin (nO 1) c (ph 1)))
    simp only [←sq] at i
    --> i : HI (fun x => lin (nO 1) c (ph 1) x ^ 2) (ip (lin (nO 1) c (ph 1)) (lin (nO 1) c (ph 1)))
    refine ((integral_subtype measurableSet_closedBall fun x => lin (nO 1) c (ph 1) x^2).trans_le (setIntegral_le_integral i.1 (.of_forall fun _ => sq_nonneg _))).trans ?_
    --> ⊢ ∫ (x : X), lin (nO 1) c (ph 1) x ^ 2 ≤ ∑ i ∈ range (nO 1), c i * c i
    rw [i.2,ipll fun i _ j _ => (phH i3 i).l.hi (phH i3 j).l,qfe]
    --> ⊢ qf (nO 1) (fun i j => ip (ph 1 i) (ph 1 j)) c ≤ ∑ i ∈ range (nO 1), c i * c i
    have v := f12 c
    simp only [mul_sub,sub_mul,sum_sub_distrib,mul_ite,ite_mul,mul_zero,zero_mul,sdel,mul_one] at v
    --> v : 0 ≤ ∑ a ∈ range (nO 1), c a * c a - ∑ x ∈ range (nO 1), ∑ x_1 ∈ range (nO 1), c x * Sm 1 x x_1 * c x_1
    simp only [qf,Sme i3]; linarith) (f:=f) (fun i I x => by
      --> i : ℕ;  I : i + 1 < 4;  x : ℕ → KB R  ⊢ f (x ∘ ⇑(Equiv.swap i (i + 1))) = -f x
      obtain rfl|rfl|rfl : i=0 ∨ i=1 ∨ i=2 := by omega
      --> ⊢ f (x ∘ ⇑(Equiv.swap 0 (0 + 1))) = -f x
      exacts [h.a (x 0) (x 1) (x 2) (x 3),h.b (x 0) (x 1) (x 2) (x 3),h.c (x 0) (x 1) (x 2) (x 3)]) (fun a A b B c C d D e => by
      --> a : ℕ;  A : a < mC;  b : ℕ;  B : b < mC;  c : ℕ;  C : c < mC;  d : ℕ;  D : d < mC
      --> e : xr (pl a b) (pl c d) % 3 = 0  ⊢ (co (p d) (co (p c) (co (p b) (co (p a) f)))) o = 0
      rw [coa]; simp only [e3]; refine ((((s.c a).c b).c c).e d).trans ?_
      --> ⊢ ∫ (x : X), ph 1 d x * ct c (ct b (ct a u)) x = 0
      have q := par D (F:=ct c (ct b (ct a u))) (G:=ct c (ct b (ct a u))) fun w => par C fun z => par B fun y => par A fun x => (h.g x y z w).trans (neg_one_mul _).symm
      --> q : ∫ (x : X), ph 1 d x * ct c (ct b (ct a u)) x = sg (lb 1 d) 3 * (sg (lb 1 c) 3 * (sg (lb 1 b) 3 * (sg (lb 1 a) 3 * -1))) * ∫ (x : X), ph 1 d x * ct c (ct b (ct a u)) x
      have t : sg (xr (pl a b) (pl c d)) 3=1 := by
        have := xr4 (pl a b) (pl c d); generalize xr _ _=l at e this; /-> l : ℕ;  e : l % 3 = 0;  this : l < 4  ⊢ sg l 3 = 1 -/ interval_cases l <;> simp [sg] at e ⊢
      have L {a} (A : a< mC) := lb4 i3 (A.trans_le f16.1)
      --> L : ∀ {a : ℕ}, a < mC → lb 1 a < 4
      unfold pl at t; rw [sgx (xr4 ..) (xr4 ..) (by simp),sgx (L A) (L B) (by simp),sgx (L C) (L D) (by simp)] at t
      --> t : sg (lb 1 a) 3 * sg (lb 1 b) 3 * (sg (lb 1 c) 3 * sg (lb 1 d) 3) = 1
      linear_combination q/2-t*(∫ x, ph 1 d x*ct c (ct b (ct a u)) x)/2)
  --> A : ee * N o 4 f f + 2 * ∑ a ∈ range (nO 1), ∑ c ∈ range (nO 1), Am a c * N o 3 (co (p a) f) (co (p c) f) ≤ dot4 (nO 1) NN fun a b c d => N o 2 (co (p b) (co (p a) f)) (co (p d) (co (p c) f))
  have n2 {F : X×X → ℝ} (s : CS R F) := s.p fun x => ⟨(s.s x).i,(kb1 (s.s x).2).symm⟩
  --> n2 : ∀ {F : X × X → ℝ}, CS R F → HI F (∫ (x : KB R) (x_1 : KB R), F (↑x, ↑x_1))
  have n3 {F : X×X×X → ℝ} (s : CS R F) := s.p fun x => n2 (s.s x)
  --> n3 : ∀ {F : X × X × X → ℝ}, CS R F → HI F (∫ (x : KB R) (x_1 : KB R) (x_2 : KB R), F (↑x, ↑x_1, ↑x_2))
  have N4 : HI (fun p => u p*u p) (N o 4 f f) := (s.mul s).p fun x => n3 ((s.mul s).s x)
  have N3 (a c) : HI (fun y => ct a u y*ct c u y) (N o 3 (co (p a) f) (co (p c) f)) := by simp only [N,sla,e1]; /-> ⊢ HI (fun y => ct a u y * ct c u y) (∫ (y : KB R) (y_1 : KB R) (y_2 : KB R), ct a u (↑(TT.cs y (TT.cs y_1 (TT.cs y_2 o)) 0), ↑(TT.cs y (TT.cs y_1 (TT.cs y_2 o)) 1), ↑(TT.cs y (TT.cs y_1 (TT.cs y_2 o)) 2)) * ct c u (↑(TT.cs y (TT.cs y_1 (TT.cs y_2 o)) 0), ↑(TT.cs y (TT.cs y_1 (TT.cs y_2 o)) 1), ↑(TT.cs y (TT.cs y_1 (TT.cs y_2 o)) 2))) -/ exact n3 ((s.c a).mul (s.c c))
  have N2 (a b c d) : HI (fun y => ct b (ct a u) y*ct d (ct c u) y) (N o 2 (co (p b) (co (p a) f)) (co (p d) (co (p c) f))) := by simp only [N,sla,e2]; /-> ⊢ HI … (∫ (y : KB R) (y_1 : KB R), ct b (ct a u) (↑(TT.cs y (TT.cs y_1 o) 0), ↑(TT.cs y (TT.cs y_1 o) 1)) * ct d (ct c u) (↑(TT.cs y (TT.cs y_1 o) 0), ↑(TT.cs y (TT.cs y_1 o) 1))) -/ exact n2 (((s.c a).c b).mul ((s.c c).c d))
  have S : CS R fun p => u p^2 := by simpa only [sq] using s.mul s
  choose Q _ D using fun j => CS.ex (F:=Dk u j) ((h.d.continuous_fderiv (by simp)).clm_apply continuous_const) (k.fderiv_apply ℝ _)
  --> Q : Fin 3 → ℝ;  h✝ : ∀ (j : Fin 3), Q j > 0;  D : ∀ (j : Fin 3), CS (Q j) (Dk u j)
  have i1 : Integrable fun p => 2*∑ k, Dk u k p^2-4*Vc p.1*u p^2 :=
    ((((HI.sum (s:=univ) fun j _ => HI.of ((D j).mul (D j)).i).mul 2).sub ((HI.rs (n:=6) fun n _ => HI.of (clI S.1 S.k (A:=fun _ => Nu n) continuous_const)).mul 4)).cg (fun x => by simp only [←mul_sum,Vc,sq]; ring) rfl).1
  have i2 := clI S.1 S.k continuous_fst
  --> i2 : Integrable (fun p => u p ^ 2 * cl p.1 p.2.1) volume
  have fu {Y Z : Type} [MeasureSpace Y] [MeasureSpace Z] [SFinite (volume : Measure Y)] [SFinite (volume : Measure Z)] {F : Y×Z → ℝ} {v} (h : HI F v) : HI (fun z => ∫ y, F (y,z)) v := ⟨Integrable.integral_prod_right h.1,(integral_prod_symm F h.1).symm.trans h.2⟩
  have B := ((N3 0 0).mul 0).le (((fu (HI.of i1)).add ((fu N4).mul (4*(0.618+de)))).add ((HI.rs (n:=nO 1) fun a _ => HI.rs (n:=nO 1) fun c _ => (N3 a c).mul (Am a c)).mul 12)) fun y => by
    --> y : X × X × X
    --> ⊢ 0 * (ct 0 u y * ct 0 u y) ≤ ((∫ (y_1 : X), 2 * ∑ k, Dk u k (y_1, y) ^ 2 - 4 * Vc (y_1, y).1 * u (y_1, y) ^ 2) + 4 * (0.618 + de) * ∫ (y_1 : X), u (y_1, y) * u (y_1, y)) + 12 * ∑ i ∈ range (nO 1), ∑ i_1 ∈ range (nO 1), Am i i_1 * (ct i u y * ct i_1 u y)
    rw [zero_mul]; refine (one ⟨(s.t y).l,fun j => ((D j).t y).l,fun j => Dkd h.d j y⟩).trans_eq ?_
    --> ⊢ (((∫ (x : X), 2 * ∑ k, Dk u k (x, y) ^ 2 - 4 * Vc x * u (x, y) ^ 2) + 4 * (0.618 + de) * ip (fun x => u (x, y)) fun x => u (x, y)) + 12 * qf (nO 1) Am fun a => ip (ph 1 a) fun x => u (x, y)) = …
    congr 2; /-> ⊢ (qf (nO 1) Am …) = … -/ exact sc fun _ _ => sc fun _ _ => by simp only [ip,ct]; /-> x✝³ : ℕ;  x✝² : x✝³ < nO 1;  x✝¹ : ℕ;  x✝ : x✝¹ < nO 1  ⊢ (∫ (x : X), ph 1 x✝³ x * u (x, y)) * Am x✝³ x✝¹ * ∫ (x : X), ph 1 x✝¹ x * u (x, y) = Am x✝³ x✝¹ * ((∫ (x : X), ph 1 x✝³ x * u (x, y)) * ∫ (x : X), ph 1 x✝¹ x * u (x, y)) -/ ring
  --> B : 0 * N o 3 (co (p 0) f) (co (p 0) f) ≤ (∫ (x : X × X × X × X), 2 * ∑ k, Dk u k x ^ 2 - 4 * Vc x.1 * u x ^ 2) + 4 * (0.618 + de) * N o 4 f f + 12 * ∑ i ∈ range (nO 1), ∑ i_1 ∈ range (nO 1), Am i i_1 * N o 3 (co (p i) f) (co (p i_1) f)
  have m : MeasurePreserving (MeasurableEquiv.prodAssoc : (X×X)×(X×X) ≃ᵐ Y4) := volume_preserving_prodAssoc
  have j : HI (fun q : (X×X)×(X×X) => u (q.1.1,q.1.2,q.2)^2*cl q.1.1 q.1.2) (∫ p, u p^2*cl p.1 p.2.1) := ⟨m.integrable_comp_of_integrable i2,m.integral_comp' fun p => u p^2*cl p.1 p.2.1⟩
  have l := HI.rs (n:=nO 1) fun a _ => HI.rs (n:=nO 1) fun b _ => HI.rs (n:=nO 1) fun c _ => HI.rs (n:=nO 1) fun d _ => (N2 a b c d).mul (NN a b c d)
  --> l : HI (fun x => ∑ i ∈ range (nO 1), ∑ i_1 ∈ range (nO 1), ∑ i_2 ∈ range (nO 1), ∑ i_3 ∈ range (nO 1), NN i i_1 i_2 i_3 * (ct i_1 (ct i u) x * ct i_3 (ct i_2 u) x)) (∑ i ∈ range (nO 1), ∑ i_1 ∈ range (nO 1), ∑ i_2 ∈ range (nO 1), ∑ i_3 ∈ range (nO 1), NN i i_1 i_2 i_3 * N o 2 (co (p i_1) (co (p i) f)) (co (p i_3) (co (p i_2) f)))
  have C := integral_mono_ae l.1 (fu j).1 ((Integrable.prod_left_ae j.1).mono fun y I => by
    --> y : X × X
    --> I : Integrable (fun x => u ((x, y).1.1, (x, y).1.2, (x, y).2) ^ 2 * cl (x, y).1.1 (x, y).1.2) volume
    --> ⊢ (fun x => ∑ i ∈ range (nO 1), ∑ i_1 ∈ range (nO 1), ∑ i_2 ∈ range (nO 1), ∑ i_3 ∈ range (nO 1), NN i i_1 i_2 i_3 * (ct i_1 (ct i u) x * ct i_3 (ct i_2 u) x)) y ≤ (fun z => ∫ (y : X × X), u ((y, z).1.1, (y, z).1.2, (y, z).2) ^ 2 * cl (y, z).1.1 (y, z).1.2) y
    refine le_of_eq_of_le ?_ (two (f:=fun q => u (q.1,q.2,y)) (p:=fun a b => ct b (ct a u) y) (fun x => self_eq_neg.1 (h.a x x y.1 y.2)) (HI.of I) fun a b => ?_)
    --> ⊢ … = ∑ l ∈ range 4, ∑ t ∈ range nN, (∑ a ∈ range (nO 1), ∑ b ∈ range (nO 1), NL l t a b * ct b (ct a u) y) ^ 2
    · simp only [NN,sq,sum_mul]; simp only [mul_sum]
      --> ⊢ ∑ x ∈ range (nO 1), ∑ x_1 ∈ range (nO 1), ∑ x_2 ∈ range (nO 1), ∑ i ∈ range (nO 1), ∑ x_3 ∈ range 4, ∑ i_1 ∈ range nN, NL x_3 i_1 x x_1 * NL x_3 i_1 x_2 i * (ct x_1 (ct x u) y * ct i (ct x_2 u) y) = ∑ x ∈ range 4, ∑ x_1 ∈ range nN, ∑ x_2 ∈ range (nO 1), ∑ x_3 ∈ range (nO 1), ∑ x_4 ∈ range (nO 1), ∑ i ∈ range (nO 1), NL x x_1 x_2 x_3 * ct x_3 (ct x_2 u) y * (NL x x_1 x_4 i * ct i (ct x_4 u) y)
      simp only [sum_comm (s:=range (nO 1)) (t:=range 4),sum_comm (s:=range (nO 1)) (t:=range nN)]
      --> ⊢ ∑ x ∈ range 4, ∑ y_1 ∈ range nN, ∑ x_1 ∈ range (nO 1), ∑ x_2 ∈ range (nO 1), ∑ x_3 ∈ range (nO 1), ∑ x_4 ∈ range (nO 1), NL x y_1 x_1 x_2 * NL x y_1 x_3 x_4 * (ct x_2 (ct x_1 u) y * ct x_4 (ct x_3 u) y) = …
      exact sc fun _ _ => sc fun _ _ => sc fun _ _ => sc fun _ _ => sc fun _ _ => sc fun _ _ => by ring
    --> a b : ℕ  ⊢ HI (fun z => ph 1 a z.1 * ph 1 b z.2 * u (z.1, z.2, y)) (ct b (ct a u) y)
    · have c := s.1
      --> c : Continuous u
      have t : CS R fun q : X×X => ph 1 a q.1*ph 1 b q.2*u (q.1,q.2,y) := ⟨by fun_prop,fun q P => mul_eq_zero_of_right _ (s.2 _ (P.trans_le (max_le_max le_rfl (le_max_left _ _))))⟩
      refine ⟨t.i,(integral_prod_symm _ t.i).trans ?_⟩
      --> ⊢ ∫ (y_1 : X) (x : X), ph 1 a (x, y_1).1 * ph 1 b (x, y_1).2 * u ((x, y_1).1, (x, y_1).2, y) = ct b (ct a u) y
      simp only [ct,←integral_const_mul]; congr 1; ext; congr 1; ext; /-> x✝¹ x✝ : X  ⊢ ph 1 a x✝ * ph 1 b x✝¹ * u (x✝, x✝¹, y) = ph 1 b x✝¹ * (ph 1 a x✝ * u (x✝, x✝¹, y)) -/ ring)
  --> C : ∫ (x : X × X), ∑ i ∈ range (nO 1), ∑ i_1 ∈ range (nO 1), ∑ i_2 ∈ range (nO 1), ∑ i_3 ∈ range (nO 1), NN i i_1 i_2 i_3 * (ct i_1 (ct i u) x * ct i_3 (ct i_2 u) x) ≤ ∫ (x : X × X) (y : X × X), u ((y, x).1.1, (y, x).1.2, (y, x).2) ^ 2 * cl (y, x).1.1 (y, x).1.2
  rw [l.2,(fu j).2] at C
  --> C : ∑ i ∈ range (nO 1), ∑ i_1 ∈ range (nO 1), ∑ i_2 ∈ range (nO 1), ∑ i_3 ∈ range (nO 1), NN i i_1 i_2 i_3 * N o 2 (co (p i_1) (co (p i) f)) (co (p i_3) (co (p i_2) f)) ≤ ∫ (p : Y4), u p ^ 2 * cl p.1 p.2.1
  have t : HI (den u) _ := (HI.of i1).add ((HI.of i2).mul 6)
  --> t : HI (den u) ((∫ (x : Y4), 2 * ∑ k, Dk u k x ^ 2 - 4 * Vc x.1 * u x ^ 2) + 6 * ∫ (x : X × X × X × X), u x ^ 2 * cl x.1 x.2.1)
  refine ⟨t.1,?_⟩; simp only [←sq] at N4; rw [t.2,N4.2]; unfold dot4 at A
  --> A : … ≤ ∑ a ∈ range (nO 1), ∑ b ∈ range (nO 1), ∑ c ∈ range (nO 1), ∑ d ∈ range (nO 1), NN a b c d * (fun a b c d => …) a b c d
  --> N4 : HI (fun p => u p ^ 2) (N o 4 f f)
  --> ⊢ (6 * ee - 4 * (0.618 + de)) * N o 4 f f ≤ (∫ (x : Y4), 2 * ∑ k, Dk u k x ^ 2 - 4 * Vc x.1 * u x ^ 2) + 6 * ∫ (x : X × X × X × X), u x ^ 2 * cl x.1 x.2.1
  generalize (0.618+de:ℝ)=w at *; /-> w : ℝ;  B : 0 * N o 3 (co (p 0) f) (co (p 0) f) ≤ … + 4 * w * N o 4 f f + …  ⊢ (6 * ee - 4 * w) * N o 4 f f ≤ … -/ linarith

end
noncomputable section
open MeasureTheory Finset Real Filter Topology
set_option maxHeartbeats 1000000
open Numerics
variable [Fact Facts]
abbrev Z4 := Fin 4 → Space
lemma q2 : √2^2=2 := by simp
lemma q3 : √3^2=3 := by simp
def ro (r : Space) : X := ![(r 1-r 2)*√2/2,(2*r 0-r 1-r 2)*√2*√3/6,(r 0+r 1+r 2)*√3/3]
def ri (x : X) : Space := !₂[x 1*√2*√3/3+x 2*√3/3,x 0*√2/2-x 1*√2*√3/6+x 2*√3/3,-x 0*√2/2-x 1*√2*√3/6+x 2*√3/3]
macro "rq" : tactic => `(tactic| (ring_nf <;> simp only [q2,q3] <;> ring))
@[simp] lemma roi (x) : ro (ri x)=x := by ext k; /-> k : Fin 3  ⊢ ro (ri x) k = x k -/ fin_cases k <;> simp [ro,ri] <;> rq
@[simp] lemma rio (x) : ri (ro x)=x := by ext k; /-> k : Fin 3  ⊢ (ri (ro x)).ofLp k = x.ofLp k -/ fin_cases k <;> simp [ro,ri] <;> rq
def Ph : Z4 ≃L[ℝ] Y4 := LinearEquiv.toContinuousLinearEquiv {
  toFun := fun x => (ro (x 0),ro (x 1),ro (x 2),ro (x 3))
  invFun := fun p => ![ri p.1,ri p.2.1,ri p.2.2.1,ri p.2.2.2]
  map_add' := by
    --> ⊢ ∀ (x y : Z4), (ro ((x + y) 0), ro ((x + y) 1), ro ((x + y) 2), ro ((x + y) 3)) = (ro (x 0), ro (x 1), ro (x 2), ro (x 3)) + (ro (y 0), ro (y 1), ro (y 2), ro (y 3))
    have this (x y) : ro (x+y)=ro x+ro y := by ext k; /-> k : Fin 3  ⊢ ro (x + y) k = (ro x + ro y) k -/ fin_cases k <;> simp [ro] <;> ring
    simp [this]
  map_smul' := by
    --> ⊢ ∀ (m : ℝ) (x : Z4), (ro ((m • x) 0), ro ((m • x) 1), ro ((m • x) 2), ro ((m • x) 3)) = (RingHom.id ℝ) m • (ro (x 0), ro (x 1), ro (x 2), ro (x 3))
    have this (c : ℝ) (y) : ro (c • y)=c • ro y := by ext k; /-> k : Fin 3  ⊢ ro (c • y) k = (c • ro y) k -/ fin_cases k <;> simp [ro] <;> ring
    simp [this]
  left_inv := fun x => by funext k; /-> k : Fin (Nat.succ 3)  ⊢ (fun p => ![ri p.1, ri p.2.1, ri p.2.2.1, ri p.2.2.2]) ((fun x => (ro (x 0), ro (x 1), ro (x 2), ro (x 3))) x) k = x k -/ fin_cases k <;> simp
  right_inv := fun x => by simp }
lemma Pha (x) : Ph x=(ro (x 0),ro (x 1),ro (x 2),ro (x 3)) := rfl
instance hr2 : (volume : Measure (X×X)).IsAddHaarMeasure := Measure.prod.instIsAddHaarMeasure _ _
instance hr3 : (volume : Measure (X×X×X)).IsAddHaarMeasure := Measure.prod.instIsAddHaarMeasure _ _
instance hr4 : (volume : Measure Y4).IsAddHaarMeasure := Measure.prod.instIsAddHaarMeasure _ _
lemma Phm : ∃ c>0, ∀ F v, HI F v → HI (fun x => F (Ph x)) (c*v) := by
  haveI : (volume : Measure Z4).IsAddHaarMeasure := Measure.pi.isAddHaarMeasure _
  haveI : ((volume : Measure Z4).map Ph).IsAddHaarMeasure := Ph.isAddHaarMeasure_map volume
  have e := Measure.isAddLeftInvariant_eq_smul (volume.map Ph) (volume : Measure Y4)
  --> e : Measure.map (⇑Ph) volume = (Measure.map (⇑Ph) volume).addHaarScalarFactor volume • volume
  have p := Measure.addHaarScalarFactor_pos_of_isAddHaarMeasure (volume.map Ph) (volume : Measure Y4)
  --> p : 0 < (Measure.map (⇑Ph) volume).addHaarScalarFactor volume
  generalize Measure.addHaarScalarFactor (volume.map Ph) (volume : Measure Y4)=c at e p
  --> c : NNReal;  e : Measure.map (⇑Ph) volume = c • volume;  p : 0 < c
  have m : MeasurableEmbedding Ph := Ph.toHomeomorph.measurableEmbedding
  refine ⟨c,p,fun F v h => ⟨m.integrable_map_iff.1 ?_,?_⟩⟩
  --> F : Y4 → ℝ;  v : ℝ;  h : HI F v  ⊢ Integrable F (Measure.map (⇑Ph) volume)
  · rw [e]; /-> ⊢ Integrable F (c • volume) -/ exact h.1.smul_measure_nnreal
  --> F : Y4 → ℝ;  v : ℝ;  h : HI F v  ⊢ ∫ (x : Z4), (fun x => F (Ph x)) x = ↑c * v
  · rw [←m.integral_map,e,integral_smul_nnreal_measure,h.2]; /-> ⊢ c • v = ↑c * v -/ rfl
lemma ron (x y : Space) : ‖x-y‖=√(d2 (ro x) (ro y)) := by
  rw [EuclideanSpace.norm_eq]; congr 1; simp [d2,ro,Fin.sum_univ_three]; /-> ⊢ (x.ofLp 0 - y.ofLp 0) ^ 2 + (x.ofLp 1 - y.ofLp 1) ^ 2 + (x.ofLp 2 - y.ofLp 2) ^ 2 = ((x.ofLp 1 - x.ofLp 2) * √2 / 2 - (y.ofLp 1 - y.ofLp 2) * √2 / 2) ^ 2 + ((2 * x.ofLp 0 - x.ofLp 1 - x.ofLp 2) * √2 * √3 / 6 - (2 * y.ofLp 0 - y.ofLp 1 - y.ofLp 2) * √2 * √3 / 6) ^ 2 + ((x.ofLp 0 + x.ofLp 1 + x.ofLp 2) * √3 / 3 - (y.ofLp 0 + y.ofLp 1 + y.ofLp 2) * √3 / 3) ^ 2 -/ rq
lemma rog (r : Space) : ro !₂[-r 0,-r 2,-r 1]=rf 3 (ro r) := by ext k; /-> k : Fin 3  ⊢ ro !₂[-r.ofLp 0, -r.ofLp 2, -r.ofLp 1] k = rf 3 (ro r) k -/ fin_cases k <;> simp [ro,rf,sg] <;> ring
lemma nue : nuclei=[3,5,4,0,2,1].map fun n => (1,ri (Nu n)) := by
  simp only [nuclei,List.map,List.cons.injEq,Prod.mk.injEq,true_and,and_true]
  --> ⊢ !₂[-0.635, 0.263, -1.533] = ri (Nu 3) ∧ !₂[-1.533, -0.635, 0.263] = ri (Nu 5) ∧ !₂[0.263, -1.533, -0.635] = ri (Nu 4) ∧ !₂[0.635, 1.533, -0.263] = ri (Nu 0) ∧ !₂[-0.263, 0.635, 1.533] = ri (Nu 2) ∧ !₂[1.533, -0.263, 0.635] = ri (Nu 1)
  refine ⟨?_,?_,?_,?_,?_,?_⟩ <;> ext k <;> fin_cases k <;> simp [ri,Nu,nu] <;> rq
lemma nre : nuclearRepulsion nuclei=EN := by
  have : EN=∑ n ∈ range 6, ∑ m ∈ range n, 1/√(d2 (Nu n) (Nu m)) := by simp only [EN,r3,d2,Nu]
  rw [this,nue]; simp [nuclearRepulsion,ron,sum_range_succ,d2m]; ring
lemma red {u} (h : St u) : states.Allowed (u ∘ Ph) ∧ ∀ v n, HI (fun x => den u (Ph x)) v → HI (fun x => u (Ph x)^2) n → states.energy (u ∘ Ph)=v+EN*n := by
  have P (i j : Fin 4) (n : i≠j) (x : Z4) : (u ∘ Ph) (x ∘ Equiv.swap i j)= -(u ∘ Ph) x := by
    have a (x y z w) : u (z,y,x,w)= -u (x,y,z,w) := by rw [h.a y,h.b y x,h.a x,neg_neg]
    have b (x y z w) : u (x,w,z,y)= -u (x,y,z,w) := by rw [h.b x z,h.c x z y,h.b x y,neg_neg]
    have c (x y z w) : u (w,y,z,x)= -u (x,y,z,w) := by rw [h.a y,b y x,h.a x,neg_neg]
    fin_cases i <;> fin_cases j <;> simp [Pha,Equiv.swap_apply_def] at n ⊢ <;> with_reducible first | apply a | apply b | apply c | apply h.a | apply h.b | apply h.c
  refine ⟨⟨fun i j n _ => P i j n,fun x => by simp only [Function.comp,Pha,rog,h.g,neg_one_mul]⟩,fun v n V N => ?_⟩
  --> v n : ℝ;  V : HI (fun x => den u (Ph x)) v;  N : HI (fun x => u (Ph x) ^ 2) n
  let a (i : Fin 4) (x : Z4) := ∑ k, fderiv ℝ (u ∘ Ph) x (Pi.single i (EuclideanSpace.single k 1))^2
  let d (i j : Fin 4) (x : Z4) := 2*a i x-4*Vc (ro (x i))*(u ∘ Ph) x^2+6*((u ∘ Ph) x^2*cl (ro (x i)) (ro (x j)))
  have d0 : HI (d 0 1) v := V.cg (fun x => by
    --> x : Z4  ⊢ den u (Ph x) = d 0 1 x
    have : a 0 x=∑ k, Dk u k (Ph x)^2 := by
      have e (r) : Ph (Pi.single 0 r)=∑ k, ro r k • ((Pi.single k 1,0) : Y4) := by
        have : ro 0=0 := by ext k; /-> k : Fin 3  ⊢ ro 0 k = 0 k -/ fin_cases k <;> simp [ro]
        simp [Pha,this,Fin.sum_univ_three]; ext k; /-> k : Fin 3  ⊢ ro r k = (ro r 0 • Pi.single 0 1 + ro r 1 • Pi.single 1 1 + ro r 2 • Pi.single 2 1) k -/ fin_cases k <;> simp
      simp only [a,Ph.comp_right_fderiv,ContinuousLinearMap.comp_apply,ContinuousLinearEquiv.coe_coe,e,map_sum,map_smul,Dk]
      --> ⊢ ∑ x_1, (∑ x_2, ro (EuclideanSpace.single x_1 1) x_2 • (fderiv ℝ u (Ph x)) (Pi.single x_2 1, 0)) ^ 2 = ∑ k, (fderiv ℝ u (Ph x)) (Pi.single k 1, 0) ^ 2
      simp [Fin.sum_univ_three,ro]; rq
    simp only [d,this]; rfl) rfl
  have sw (s t) {i j} (H : HI (d i j) v) : HI (d (Equiv.swap s t i) (Equiv.swap s t j)) v := by
    by_cases n : s=t; rw [n,Equiv.swap_self]; /-> N : HI (fun x => u (Ph x) ^ 2) n✝;  n : s = t  ⊢ HI (d ((Equiv.refl (Fin 4)) i) ((Equiv.refl (Fin 4)) j)) v -/ exact H
    --> N : HI (fun x => u (Ph x) ^ 2) n✝;  n : ¬s = t
    let e : Z4 ≃L[ℝ] Z4 := (LinearEquiv.funCongrLeft ℝ Space (Equiv.swap s t)).toContinuousLinearEquiv
    have ea (x) : e x=x ∘ Equiv.swap s t := rfl
    have m : MeasurePreserving e := (volume_measurePreserving_piCongrLeft (fun _ : Fin 4 => Space) (Equiv.swap s t)).symm
    refine HI.cg (f:=fun x => d i j (e x)) ⟨m.integrable_comp_of_integrable H.1,(m.integral_comp e.toHomeomorph.measurableEmbedding _).trans H.2⟩ (fun x => ?_) rfl
    --> x : Z4  ⊢ d i j (e x) = d ((Equiv.swap s t) i) ((Equiv.swap s t) j) x
    have : a i (e x)=a (Equiv.swap s t i) x := sum_congr rfl fun k _ => by
      --> k : Fin 3;  x✝ : k ∈ univ
      --> ⊢ (fderiv ℝ (u ∘ ⇑Ph) (e x)) (Pi.single i (EuclideanSpace.single k 1)) ^ 2 = (fderiv ℝ (u ∘ ⇑Ph) x) (Pi.single ((Equiv.swap s t) i) (EuclideanSpace.single k 1)) ^ 2
      have q := e.comp_right_fderiv (f:=u ∘ Ph) (x:=x)
      --> q : fderiv ℝ ((u ∘ ⇑Ph) ∘ ⇑e) x = fderiv ℝ (u ∘ ⇑Ph) (e x) ∘SL ↑e
      rw [show (u ∘ Ph) ∘ e= -(u ∘ Ph) from funext (P s t n),fderiv_neg,neg_eq_iff_eq_neg] at q
      --> q : fderiv ℝ (u ∘ ⇑Ph) x = -fderiv ℝ (u ∘ ⇑Ph) (e x) ∘SL ↑e
      rw [q]; /-> ⊢ … = (-fderiv ℝ (u ∘ ⇑Ph) (e x) ∘SL ↑e) … ^ 2 -/ simp [ea,Pi.single_comp_equiv]
    simp only [d,this]; rw [ea,P s t n,neg_sq]; /-> ⊢ 2 * a ((Equiv.swap s t) i) x - 4 * Vc (ro ((x ∘ ⇑(Equiv.swap s t)) i)) * (u ∘ ⇑Ph) x ^ 2 + 6 * ((u ∘ ⇑Ph) x ^ 2 * cl (ro ((x ∘ ⇑(Equiv.swap s t)) i)) (ro ((x ∘ ⇑(Equiv.swap s t)) j))) = 2 * a ((Equiv.swap s t) i) x - 4 * Vc (ro (x ((Equiv.swap s t) i))) * (u ∘ ⇑Ph) x ^ 2 + 6 * ((u ∘ ⇑Ph) x ^ 2 * cl (ro (x ((Equiv.swap s t) i))) (ro (x ((Equiv.swap s t) j)))) -/ rfl
  have D (i j) (n : i≠j) : HI (d i j) v := by
    obtain ⟨t,a,b⟩ := (by decide : ∀ i j : Fin 4, i≠j → ∃ t, Equiv.swap 0 i (Equiv.swap 1 t 0)=i ∧ Equiv.swap 0 i (Equiv.swap 1 t 1)=j) i j n
    --> t : Fin 4;  a : (Equiv.swap 0 i) ((Equiv.swap 1 t) 0) = i
    --> b : (Equiv.swap 0 i) ((Equiv.swap 1 t) 1) = j
    have := sw 0 i (sw 1 t d0); /-> this : HI (d ((Equiv.swap 0 i) ((Equiv.swap 1 t) 0)) ((Equiv.swap 0 i) ((Equiv.swap 1 t) 1))) v -/ rwa [a,b] at this
  refine ((((HI.sum (s:=univ) fun i _ => HI.sum (s:=univ.erase i) fun j J => D i j (ne_of_mem_erase J).symm).mul (1/12)).add (N.mul EN)).cg (fun x => ?_) (by simp; ring)).2
  --> x : Z4
  --> ⊢ 1 / 12 * ∑ i, ∑ i_1 ∈ univ.erase i, d i i_1 x + EN * u (Ph x) ^ 2 = kinetic states.mass (u ∘ ⇑Ph) x + states.potential x * (u ∘ ⇑Ph) x ^ 2
  simp only [states,Particles.restrict,molecule,nre,kinetic,←sum_div,sum_erase_eq_sub (mem_univ _),coulomb,←filter_gt_eq_Iio,sum_filter]
  --> ⊢ 1 / 12 * ∑ x_1, (∑ i, d x_1 i x - d x_1 x_1 x) + EN * u (Ph x) ^ 2 = (∑ i, ∑ i_1, (fderiv ℝ (u ∘ ⇑Ph) x) (Pi.single i (EuclideanSpace.single i_1 1)) ^ 2) / (2 * 1) + (∑ x_1, ((∑ a, if a < x_1 then 1 / ‖x x_1 - x a‖ else 0) - (List.map (fun n => n.1 / ‖x x_1 - n.2‖) nuclei).sum) + EN) * (u ∘ ⇑Ph) x ^ 2
  simp [nue,Fin.sum_univ_four,d,a,Vc,sum_range_succ,cl,ron,d2m]; ring
lemma lowE (ψ) (h : states.IsState ψ) : 6*ee-4*(0.618+de)+EN≤ states.energy ψ := by
  obtain ⟨u,rfl⟩ : ∃ u : Y4 → ℝ, ψ=u ∘ Ph := ⟨ψ ∘ Ph.symm,by ext; /-> x✝ : Fin 4 → Space  ⊢ ψ x✝ = ((ψ ∘ ⇑Ph.symm) ∘ ⇑Ph) x✝ -/ simp⟩
  --> ⊢ 6 * ee - 4 * (0.618 + de) + EN ≤ states.energy (u ∘ ⇑Ph)
  obtain ⟨d,k,⟨p,g⟩,n⟩ := h
  --> d : ContDiff ℝ (↑⊤) (u ∘ ⇑Ph);  k : HasCompactSupport (u ∘ ⇑Ph)
  --> n : ∫ (x : Fin 4 → Space), (u ∘ ⇑Ph) x ^ 2 = 1;  p : (molecule 4 4 nuclei).Allowed (u ∘ ⇑Ph)
  --> g : HasSign (fun r => !₂[-r.ofLp 0, -r.ofLp 2, -r.ofLp 1]) (-1) (u ∘ ⇑Ph)
  have K : HasCompactSupport u := by simpa [Function.comp_def] using k.comp_homeomorph Ph.symm.toHomeomorph
  have s : St u := by
    refine ⟨by simpa [Function.comp_def] using d.comp Ph.symm.contDiff,?_,?_,?_,?_⟩ <;> intro x y z w
    --> x y z w : X  ⊢ u (y, x, z, w) = -u (x, y, z, w)
    · simpa [Pha,Equiv.swap_apply_def] using p 0 1 (by simp) (by simp) ![ri x,ri y,ri z,ri w]
    --> x y z w : X  ⊢ u (x, z, y, w) = -u (x, y, z, w)
    · simpa [Pha,Equiv.swap_apply_def] using p 1 2 (by simp) (by simp) ![ri x,ri y,ri z,ri w]
    --> x y z w : X  ⊢ u (x, y, w, z) = -u (x, y, z, w)
    · simpa [Pha,Equiv.swap_apply_def] using p 2 3 (by simp) (by simp) ![ri x,ri y,ri z,ri w]
    --> x y z w : X  ⊢ u (rf 3 x, rf 3 y, rf 3 z, rf 3 w) = -u (x, y, z, w)
    · simpa [Pha,rog] using g ![ri x,ri y,ri z,ri w]
  obtain ⟨c,C,m⟩ := Phm
  --> c : ℝ;  C : c > 0;  m : ∀ (F : Y4 → ℝ) (v : ℝ), HI F v → HI (fun x => F (Ph x)) (c * v)
  have N := m _ _ (HI.of (s.d.continuous.memLp_of_hasCompactSupport K).integrable_sq)
  --> N : HI (fun x => u (Ph x) ^ 2) (c * ∫ (x : Y4), u x ^ 2)
  have e := N.2.symm.trans n
  --> e : c * ∫ (x : Y4), u x ^ 2 = 1
  rw [(red s).2 _ _ (m _ _ (HI.of (low s K).1)) N,e]
  --> ⊢ 6 * ee - 4 * (0.618 + de) + EN ≤ (c * ∫ (x : Y4), den u x) + EN * 1
  have := mul_le_mul_of_nonneg_left (low s K).2 C.le
  --> this : c * ((6 * ee - 4 * (0.618 + de)) * ∫ (p : Y4), u p ^ 2) ≤ c * ∫ (p : Y4), den u p
  rw [mul_left_comm,e] at this; /-> this : (6 * ee - 4 * (0.618 + de)) * 1 ≤ c * ∫ (p : Y4), den u p -/ linarith
lemma upE {u} (s : St u) (K : HasCompactSupport u) (h : ∫ p, den u p-EU*u p^2<0) : ∃ ψ, states.IsState ψ ∧ states.energy ψ< EU+EN := by
  obtain ⟨c,C,m⟩ := Phm
  --> c : ℝ;  C : c > 0;  m : ∀ (F : Y4 → ℝ) (v : ℝ), HI F v → HI (fun x => F (Ph x)) (c * v)
  have N := HI.of (s.d.continuous.memLp_of_hasCompactSupport K).integrable_sq
  --> N : HI (fun x => u x ^ 2) (∫ (x : Y4), u x ^ 2)
  obtain ⟨i,l⟩ := low s K
  --> i : Integrable (den u) volume
  --> l : (6 * ee - 4 * (0.618 + de)) * ∫ (p : Y4), u p ^ 2 ≤ ∫ (p : Y4), den u p
  have I := HI.of i
  --> I : HI (den u) (∫ (x : Y4), den u x)
  rw [(I.sub (N.mul EU)).2] at h
  --> h : (∫ (x : Y4), den u x) - EU * ∫ (x : Y4), u x ^ 2 < 0
  have p : 0<∫ p, u p^2 := (integral_nonneg fun _ => sq_nonneg _).lt_of_ne fun e => by rw [←e,mul_zero] at h l; /-> h : (∫ (x : Y4), den u x) - 0 < 0;  l : 0 ≤ ∫ (p : Y4), den u p;  e : 0 = ∫ (x : Y4), u x ^ 2  ⊢ False -/ linarith
  generalize ∫ p, u p^2=n at *
  --> n : ℝ;  h : (∫ (x : Y4), den u x) - EU * n < 0;  N : HI (fun x => u x ^ 2) n
  --> l : (6 * ee - 4 * (0.618 + de)) * n ≤ ∫ (p : Y4), den u p;  p : 0 < n
  obtain ⟨t,T⟩ : ∃ t : ℝ, t^2=(c*n)⁻¹ := ⟨_,sq_sqrt (by positivity)⟩
  have S : St fun p => t*u p := ⟨contDiff_const.mul s.d,fun _ _ _ _ => by rw [s.a,mul_neg],fun _ _ _ _ => by rw [s.b,mul_neg],fun _ _ _ _ => by rw [s.c,mul_neg],fun _ _ _ _ => by rw [s.g,mul_neg]⟩
  have M : HI (fun x => (t*u (Ph x))^2) 1 := ((m _ _ N).mul (t^2)).cg (fun _ => by ring) (by rw [T]; /-> ⊢ (c * n)⁻¹ * (c * n) = 1 -/ field_simp)
  refine ⟨(fun p => t*u p) ∘ Ph,⟨S.d.comp Ph.contDiff,(K.mul_left (f:=fun _ => t)).comp_homeomorph Ph.toHomeomorph,(red S).1,M.2⟩,?_⟩
  --> ⊢ states.energy ((fun p => t * u p) ∘ ⇑Ph) < EU + EN
  rw [(red S).2 _ _ (((m _ _ I).mul (t^2)).cg (fun x => by simp [den,Dk,fderiv_const_mul (s.d.differentiable (by simp) _),mul_pow,←mul_sum]; ring) rfl) M,T,mul_one,add_lt_add_iff_right,inv_mul_lt_iff₀ (by positivity)]
  --> ⊢ c * ∫ (x : Y4), den u x < c * n * EU
  nlinarith

end
noncomputable section
open MeasureTheory Finset Real Filter Topology
set_option maxHeartbeats 400000
open Numerics
variable [Fact Facts]
lemma HI.pd {Y Z : Type} [MeasureSpace Y] [MeasureSpace Z] [SFinite (volume : Measure Y)] [SFinite (volume : Measure Z)] {f : Y → ℝ} {g : Z → ℝ} {u v} (h : HI f u) (k : HI g v) : HI (fun p : Y×Z => f p.1*g p.2) (u*v) :=
  ⟨h.1.mul_prod k.1,(integral_prod_mul f g).trans (by rw [h.2,k.2])⟩
lemma HI.swp {f : X×X → ℝ} {v} (t : HI f v) : HI (fun z : X×X => f z.swap) v := ⟨Integrable.swap (μ:=volume) (ν:=volume) t.1,(integral_prod_swap (μ:=volume) (ν:=volume) f).trans t.2⟩
def J3 (c d i j : ℕ) := ∑ k ∈ range (nP 2), Co 2 c k*∑ m ∈ range (nP 2), Co 2 d m*EJ i j k m
lemma E3e {q} (D : qJ q< nO 2) (r) : E3 q r=J3 (qI q) (qJ q) (rI 2 r) (rJ 2 r) := by
  refine sc fun k K => ?_; congr 1
  --> k : ℕ;  K : k < nP 2  ⊢ E2 r (qJ q) k = ∑ m ∈ range (nP 2), Co 2 (qJ q) m * EJ (rI 2 r) (rJ 2 r) k m
  have f (F : ℕ → ℝ) : ∑ i ∈ range (nP 2), F i=∑ r ∈ range n1, ∑ g ∈ range 4, sM r*(F (pm 2 g (sI r))/4) := by
    rw [sc (g:=fun i => ((∑ r ∈ range n1, ∑ g ∈ range 4, if pm 2 g (sI r)=i then sM r else 0 : ℕ):ℝ)*(F i/4)) fun i I => by rw [f23.2 i I]; /-> i : ℕ;  I : i < nP 2  ⊢ F i = ↑4 * (F i / 4) -/ ring]
    --> ⊢ ∑ i ∈ range (nP 2), ↑(∑ r ∈ range n1, ∑ g ∈ range 4, if pm 2 g (sI r) = i then sM r else 0) * (F i / 4) = …
    push_cast; simp only [sum_mul]; rw [sum_comm]; refine sc fun r R => ?_; rw [sum_comm]
    --> R : r < n1
    --> ⊢ ∑ y ∈ range 4, ∑ x ∈ range (nP 2), (if pm 2 y (sI r) = x then ↑(sM r) else 0) * (F x / 4) = …
    exact sc fun g G => by simp [pml t3 G (f23.1 r R)]
  rw [f]; refine sc fun j J => ?_; rw [E1,mul_sum]; refine sc fun g G => ?_
  --> j : ℕ;  J : j < n1;  g : ℕ;  G : g < 4
  --> ⊢ Cs (qJ q) j * (sg (lb 2 (qJ q)) g * E0 r (qx k (pm 2 g (sI j)))) = ↑(sM j) * (Co 2 (qJ q) (pm 2 g (sI j)) * EJ (rI 2 r) (rJ 2 r) k (pm 2 g (sI j)) / 4)
  rw [Cog t3 D G (f23.1 j J),E0,Cs]
  --> ⊢ ↑(sM j) / 4 * Co 2 (qJ q) (sI j) * (sg (lb 2 (qJ q)) g * EJ (rI 2 r) (rJ 2 r) (qI (qx k (pm 2 g (sI j)))) (qJ (qx k (pm 2 g (sI j))))) = ↑(sM j) * (sg (lb 2 (qJ q)) g * Co 2 (qJ q) (sI j) * … / 4)
  rcases (f22.2 k K _ (pml t3 G (f23.1 j J))).2.2 with ⟨a,b⟩|⟨a,b⟩ <;> rw [a,b]
  --> a : qI (qx k (pm 2 g (sI j))) = k;  b : qJ (qx k (pm 2 g (sI j))) = pm 2 g (sI j)
  --> ⊢ ↑(sM j) / 4 * Co 2 (qJ q) (sI j) * (sg (lb 2 (qJ q)) g * …) = ↑(sM j) * (sg (lb 2 (qJ q)) g * Co 2 (qJ q) (sI j) * EJ (rI 2 r) (rJ 2 r) k (pm 2 g (sI j)) / 4)
  · ring
  --> a : qI (qx k (pm 2 g (sI j))) = pm 2 g (sI j);  b : qJ (qx k (pm 2 g (sI j))) = k
  --> ⊢ ↑(sM j) / 4 * Co 2 (qJ q) (sI j) * (sg (lb 2 (qJ q)) g * EJ (rI 2 r) (rJ 2 r) (pm 2 g (sI j)) k) = …
  · rw [EJt]; /-> ⊢ ↑(sM j) / 4 * Co 2 (qJ q) (sI j) * (sg (lb 2 (qJ q)) g * …) = ↑(sM j) * (sg (lb 2 (qJ q)) g * Co 2 (qJ q) (sI j) * EJ (rI 2 r) (rJ 2 r) k (pm 2 g (sI j)) / 4) -/ ring
def jf (a b c d : ℕ) (z : X×X) := ph 2 a z.1*ph 2 b z.1*(ph 2 c z.2*ph 2 d z.2)*cl z.1 z.2
lemma jfs (a b c d) (z : X×X) : jf a b c d z.swap=jf c d a b z := by simp only [jf,cl,Prod.swap,d2m z.2]; /-> ⊢ ph 2 a z.2 * ph 2 b z.2 * (ph 2 c z.1 * ph 2 d z.1) * (1 / √(d2 z.1 z.2)) = ph 2 c z.1 * ph 2 d z.1 * (ph 2 a z.2 * ph 2 b z.2) * (1 / √(d2 z.1 z.2)) -/ ring
lemma jfi {a b c d} (A : a< nO 2) (B : b< nO 2) (C : c< nO 2) (D : d< nO 2) : HI (jf a b c d) (if ul a b=ul c d then ∑ r ∈ range (nR 2), dn 2 a b r*J3 c d (rI 2 r) (rJ 2 r) else 0) := by
  refine (HI.rs fun i I => (HI.rs fun j J => (HI.rs fun k K => (HI.rs fun m M => (EJi I J K M).mul (Co 2 d m)).mul (Co 2 c k)).mul (Co 2 b j)).mul (Co 2 a i)).cg (fun z => ?_)
    (dfold t3 A B (xr4 (lb 2 c) (lb 2 d)) (J3 c d) (fun i _ j _ => by simp only [J3,EJs i j]) fun g G i I j J => ?_)
  --> z : X × X
  --> ⊢ ∑ i ∈ range (nP 2), Co 2 a i * ∑ i_1 ∈ range (nP 2), Co 2 b i_1 * ∑ i_2 ∈ range (nP 2), Co 2 c i_2 * ∑ i_3 ∈ range (nP 2), Co 2 d i_3 * (pr 2 i z.1 * pr 2 i_1 z.1 * (pr 2 i_2 z.2 * pr 2 i_3 z.2) * cl z.1 z.2) = jf a b c d z
  · rw [show jf a b c d z=ph 2 d z.2*(ph 2 c z.2)*ph 2 b z.1*ph 2 a z.1*cl z.1 z.2 by unfold jf; /-> ⊢ ph 2 a z.1 * ph 2 b z.1 * (ph 2 c z.2 * ph 2 d z.2) * cl z.1 z.2 = … -/ ring]
    --> ⊢ … = ph 2 d z.2 * ph 2 c z.2 * ph 2 b z.1 * ph 2 a z.1 * cl z.1 z.2
    simp only [ph,lin,mul_sum]; simp only [sum_mul]
    --> ⊢ ∑ x ∈ range (nP 2), ∑ x_1 ∈ range (nP 2), ∑ x_2 ∈ range (nP 2), ∑ i ∈ range (nP 2), Co 2 a x * (Co 2 b x_1 * (Co 2 c x_2 * (Co 2 d i * (pr 2 x z.1 * pr 2 x_1 z.1 * (pr 2 x_2 z.2 * pr 2 i z.2) * cl z.1 z.2)))) = ∑ x ∈ range (nP 2), ∑ x_1 ∈ range (nP 2), ∑ x_2 ∈ range (nP 2), ∑ i ∈ range (nP 2), Co 2 d i * pr 2 i z.2 * (Co 2 c x_2 * pr 2 x_2 z.2) * (Co 2 b x_1 * pr 2 x_1 z.1) * (Co 2 a x * pr 2 x z.1) * cl z.1 z.2
    exact sc fun _ _ => sc fun _ _ => sc fun _ _ => sc fun _ _ => by ring
  --> g : ℕ;  G : g < 4;  i : ℕ;  I : i < nP 2;  j : ℕ;  J : j < nP 2
  --> ⊢ J3 c d (pm 2 g i) (pm 2 g j) = sg (xr (lb 2 c) (lb 2 d)) g * J3 c d i j
  · simp only [J3,mul_sum]; rw [spm2 t3 G]; refine sc fun k K => sc fun m M => ?_
    --> k : ℕ;  K : k < nP 2;  m : ℕ;  M : m < nP 2
    --> ⊢ Co 2 c (pm 2 g k) * (Co 2 d (pm 2 g m) * EJ (pm 2 g i) (pm 2 g j) (pm 2 g k) (pm 2 g m)) = sg (xr (lb 2 c) (lb 2 d)) g * (Co 2 c k * (Co 2 d m * EJ i j k m))
    rw [EJg G I J K M,Cog t3 C G K,Cog t3 D G M,sgx (lb4 t3 C) (lb4 t3 D) G]; /-> ⊢ sg (lb 2 c) g * Co 2 c k * (sg (lb 2 d) g * Co 2 d m * EJ i j k m) = sg (lb 2 c) g * sg (lb 2 d) g * … -/ ring
lemma jfe {a b c d} (A : a< nO 2) (B : b< nO 2) (C : c< nO 2) (D : d< nO 2) (h : qx c d≤ qx a b) : HI (jf a b c d) (if ul a b=ul c d then E4 (qx a b) (qx c d) else 0) := by
  have q {a b} (A : a< nO 2) (B : b< nO 2) : qI (qx a b)< nO 2 ∧ qJ (qx a b)< nO 2 ∧ ul (qI (qx a b)) (qJ (qx a b))=ul a b ∧ ∀ x, ph 2 (qI (qx a b)) x*ph 2 (qJ (qx a b)) x=ph 2 a x*ph 2 b x := by
    rcases (f22.2 a (A.trans_le f22.1) b (B.trans_le f22.1)).2.2 with ⟨a,b⟩|⟨a,b⟩ <;> rw [a,b]
    --> A✝ : a✝¹ < nO 2;  B✝ : b✝¹ < nO 2;  h : qx c d ≤ qx a✝¹ b✝¹;  A : a✝ < nO 2;  B : b✝ < nO 2
    --> a : qI (qx a✝ b✝) = a✝;  b : qJ (qx a✝ b✝) = b✝
    --> ⊢ a✝ < nO 2 ∧ b✝ < nO 2 ∧ ul a✝ b✝ = ul a✝ b✝ ∧ ∀ (x : X), ph 2 a✝ x * ph 2 b✝ x = ph 2 a✝ x * ph 2 b✝ x
    exacts [⟨A,B,rfl,fun _ => rfl⟩,⟨B,A,xrc ..,fun _ => mul_comm ..⟩]
  obtain ⟨a1,a2,a3,a4⟩ := q A B
  --> a1 : qI (qx a b) < nO 2;  a2 : qJ (qx a b) < nO 2;  a3 : ul (qI (qx a b)) (qJ (qx a b)) = ul a b
  --> a4 : ∀ (x : X), ph 2 (qI (qx a b)) x * ph 2 (qJ (qx a b)) x = ph 2 a x * ph 2 b x
  obtain ⟨b1,b2,b3,b4⟩ := q C D
  --> b1 : qI (qx c d) < nO 2;  b2 : qJ (qx c d) < nO 2;  b3 : ul (qI (qx c d)) (qJ (qx c d)) = ul c d
  --> b4 : ∀ (x : X), ph 2 (qI (qx c d)) x * ph 2 (qJ (qx c d)) x = ph 2 c x * ph 2 d x
  exact (jfi a1 a2 b1 b2).cg (fun z => by simp only [jf,a4,b4]) (by simp +contextual only [E4,a3,b3,h,true_and,if_true,E3e b2,Dn])
lemma xr0 {a b} (A : a< nO 2) (B : b< nO 2) (h : ul a b≠0) : Sm 2 a b=0 := by
  have := (wfold t3 A B (w:=fun _ => 1) (F:=fun i j => ip (pr 2 i) (pr 2 j)) (fun i I j J => by simpa using (prL t3 I).hi (prL t3 J)) (by simp)).2
  --> this : ∫ (x : X), (fun x => ph 2 a x * ph 2 b x * 1) x = if xr (lb 2 a) (lb 2 b) = 0 then ∑ r ∈ range (nR 2), dn 2 a b r * ip (pr 2 (rI 2 r)) (pr 2 (rJ 2 r)) else 0
  rw [←Sme t3]; unfold ul at h; /-> h : xr (lb 2 a) (lb 2 b) ≠ 0  ⊢ ip (ph 2 a) (ph 2 b) = 0 -/ simpa [h,ip] using this
lemma MVc {i j} (I : i< nP 2) (J : j< nP 2) : HI (fun x => pr 2 i x*pr 2 j x*Vc x) (MV 2 i 2 j 1 1 0) := by
  simp only [prm t3 t3 I J,mul_assoc (PK ..)]
  --> ⊢ HI (fun x => PK 2 i 2 j * (ga (al 2 i + al 2 j) (pc (al 2 i) (al 2 j) (Ce 2 i) (Ce 2 j)) x * Vc x)) (MV 2 i 2 j 1 1 0)
  exact ((HI.rs (n:=6) fun n _ => gcl (add_pos (alp t3 I) (alp t3 J)) (pc (al 2 i) (al 2 j) (Ce 2 i) (Ce 2 j)) (Nu n) (Ce 2 j) 1 0).mul (PK 2 i 2 j)).cg (fun _ => by simp only [Vc,mul_sum,zero_mul,add_zero,mul_one]) (by simp only [MV,CM,cm,boe,Nu,r3,d2,dt,pc,PC,Ce])
def hp2 (i j : ℕ) := 2*MO 2 i 2 j (6*al 2 i) (-4*al 2 i^2) 1 0-4*MV 2 i 2 j 1 1 0
lemma hui {a b} (A : a< nO 2) (B : b< nO 2) : HI (fun x => 2*∑ k, pd 2 a k x*pd 2 b k x-4*(ph 2 a x*ph 2 b x*Vc x)) (hu a b) := by
  have M {i j} (I : i< nP 2) (J : j< nP 2) := MOi t3 t3 I J (6*al 2 i) (-4*al 2 i^2) 1 0
  --> M : ∀ {i j : ℕ}, i < nP 2 → j < nP 2 → HI (fun x => pr 2 i x * pr 2 j x * ((6 * al 2 i + -4 * al 2 i ^ 2 * d2 x (Ce 2 i)) * (1 + 0 * d2 x (Ce 2 j)))) (MO 2 i 2 j (6 * al 2 i) (-4 * al 2 i ^ 2) 1 0)
  have p {i j} (I : i< nP 2) (J : j< nP 2) : HI (fun x => 2*∑ k, gd (al 2 i) (Ce 2 i) k x*gd (al 2 j) (Ce 2 j) k x-4*(pr 2 i x*pr 2 j x*Vc x)) (hp2 i j) := by
    have h := gH (alp t3 J) (Ce 2 j)
    --> h : H1 (ga (al 2 j) (Ce 2 j)) (gd (al 2 j) (Ce 2 j))
    refine (HI.mul (((gH (alp t3 I) _).hi h).cg (fun _ => rfl) ?_) 2).sub ((MVc I J).mul 4)
    --> ⊢ kn (gd (al 2 i) (Ce 2 i)) (gd (al 2 j) (Ce 2 j)) = MO 2 i 2 j (6 * al 2 i) (-4 * al 2 i ^ 2) 1 0
    exact (gK (alp t3 I) _ h).2.symm.trans ((M I J).cg (fun x => by unfold pr; ring) rfl).2
  refine (HI.rs fun i I => (HI.rs fun j J => (p I J).mul (Co 2 b j)).mul (Co 2 a i)).cg (fun x => ?_) (dfold t3 A B (m:=0) (by simp) hp2 (fun i I j J => ?_) fun g G i I j J => ?_)
  --> x : X
  --> ⊢ ∑ i ∈ range (nP 2), Co 2 a i * ∑ i_1 ∈ range (nP 2), Co 2 b i_1 * (2 * ∑ k, gd (al 2 i) (Ce 2 i) k x * gd (al 2 i_1) (Ce 2 i_1) k x - 4 * (pr 2 i x * pr 2 i_1 x * Vc x)) = …
  · simp only [Fin.sum_univ_three,pd,ph,lin,sum_mul_sum]; simp only [sum_mul,←sum_add_distrib,mul_sum,←sum_sub_distrib]
    exact sc fun _ _ => sc fun _ _ => by ring
  --> i : ℕ;  I : i < nP 2;  j : ℕ;  J : j < nP 2  ⊢ hp2 i j = hp2 j i
  · exact (p I J).2.symm.trans ((p J I).cg (fun x => by simp only [Fin.sum_univ_three]; ring) rfl).2
  --> g : ℕ;  G : g < 4;  i : ℕ;  I : i < nP 2;  j : ℕ;  J : j < nP 2
  --> ⊢ hp2 (pm 2 g i) (pm 2 g j) = sg 0 g * hp2 i j
  · refine (p (pml t3 G I) (pml t3 G J)).2.symm.trans (((p I J).rf g).cg (fun x => ?_) (by simp [sg])).2
    --> x : X
    --> ⊢ 2 * ∑ k, gd (al 2 i) (Ce 2 i) k (rf g x) * gd (al 2 j) (Ce 2 j) k (rf g x) - 4 * (pr 2 i (rf g x) * pr 2 j (rf g x) * Vc (rf g x)) = 2 * ∑ k, gd (al 2 (pm 2 g i)) (Ce 2 (pm 2 g i)) k x * gd (al 2 (pm 2 g j)) (Ce 2 (pm 2 g j)) k x - 4 * (pr 2 (pm 2 g i) x * pr 2 (pm 2 g j) x * Vc x)
    have e {i} (I : i< nP 2) (k) : gd (al 2 (pm 2 g i)) (Ce 2 (pm 2 g i)) k x=sg k g*gd (al 2 i) (Ce 2 i) k (rf g x) := by
      have t := prg t3 G I x
      --> t : pr 2 (pm 2 g i) x = pr 2 i (rf g x)
      have f := (f0 2 t3 g G i I).2.2.2
      --> f : al 2 (pm 2 g i) = al 2 i ∧ ∀ k < 3, ce 2 (pm 2 g i) k = sg k g * ce 2 i k
      unfold pr at t; unfold gd; rw [t,f.1]; simp only [Ce,f.2 k k.2,rf]; /-> t : ga (al 2 (pm 2 g i)) (Ce 2 (pm 2 g i)) x = ga (al 2 i) (Ce 2 i) (rf g x)  ⊢ ga (al 2 i) (Ce 2 i) (rf g x) * (-2 * al 2 i * (x k - sg (↑k) g * ce 2 i ↑k)) = sg (↑k) g * (ga (al 2 i) (Ce 2 i) (rf g x) * (-2 * al 2 i * (sg (↑k) g * x k - ce 2 i ↑k))) -/ rcases sgc k g with h|h <;> rw [h] <;> ring
    simp only [e I,e J,prg t3 G I,prg t3 G J,mul_mul_mul_comm (sg _ g),sgs,one_mul,show Vc (rf g x)=Vc x from rfV G (fun s => 1/√s) x]
def D4 : Finset I4 := range (nO 2) ×ˢ range (nO 2) ×ˢ range (nO 2) ×ˢ range (nO 2)
def tm (f : ℕ → X → ℝ) (i : I4) (p : Y4) := c0 i.1 i.2.1 i.2.2.1 i.2.2.2*(f i.1 p.1*ph 2 i.2.1 p.2.1*ph 2 i.2.2.1 p.2.2.1*ph 2 i.2.2.2 p.2.2.2)
def tw (f) (p : Y4) := ∑ i ∈ D4, tm f i p
lemma tws : St (tw (ph 2)) := by
  refine ⟨by unfold tw tm; fun_prop,?_,?_,?_,?_⟩ <;> intro x y z w <;> simp only [tw,D4,sum_product,←sum_neg_distrib,tm]
  --> x y z w : X
  --> ⊢ ∑ x_1 ∈ range (nO 2), ∑ x_2 ∈ range (nO 2), ∑ x_3 ∈ range (nO 2), ∑ x_4 ∈ range (nO 2), c0 x_1 x_2 x_3 x_4 * (ph 2 x_1 y * ph 2 x_2 x * ph 2 x_3 z * ph 2 x_4 w) = ∑ x_1 ∈ range (nO 2), ∑ x_2 ∈ range (nO 2), ∑ x_3 ∈ range (nO 2), ∑ x_4 ∈ range (nO 2), -(c0 x_1 x_2 x_3 x_4 * (ph 2 x_1 x * ph 2 x_2 y * ph 2 x_3 z * ph 2 x_4 w))
  · rw [sum_comm]; /-> ⊢ ∑ y_1 ∈ range (nO 2), ∑ x_1 ∈ range (nO 2), ∑ x_2 ∈ range (nO 2), ∑ x_3 ∈ range (nO 2), c0 x_1 y_1 x_2 x_3 * (ph 2 x_1 y * ph 2 y_1 x * ph 2 x_2 z * ph 2 x_3 w) = … -/ exact sc fun a A => sc fun b B => sc fun c C => sc fun d D => by rw [(f24 a A b B c C d D).1]; /-> a : ℕ;  A : a < nO 2;  b : ℕ;  B : b < nO 2;  c : ℕ;  C : c < nO 2;  d : ℕ;  D : d < nO 2  ⊢ -c0 a b c d * (ph 2 b y * ph 2 a x * ph 2 c z * ph 2 d w) = -(c0 a b c d * (ph 2 a x * ph 2 b y * ph 2 c z * ph 2 d w)) -/ ring
  --> x y z w : X
  --> ⊢ ∑ x_1 ∈ range (nO 2), ∑ x_2 ∈ range (nO 2), ∑ x_3 ∈ range (nO 2), ∑ x_4 ∈ range (nO 2), c0 x_1 x_2 x_3 x_4 * (ph 2 x_1 x * ph 2 x_2 z * ph 2 x_3 y * ph 2 x_4 w) = ∑ x_1 ∈ range (nO 2), ∑ x_2 ∈ range (nO 2), ∑ x_3 ∈ range (nO 2), ∑ x_4 ∈ range (nO 2), -(c0 x_1 x_2 x_3 x_4 * (ph 2 x_1 x * ph 2 x_2 y * ph 2 x_3 z * ph 2 x_4 w))
  · refine sc fun a A => ?_; rw [sum_comm]; /-> a : ℕ;  A : a < nO 2  ⊢ ∑ y_1 ∈ range (nO 2), ∑ x_1 ∈ range (nO 2), ∑ x_2 ∈ range (nO 2), c0 a x_1 y_1 x_2 * (ph 2 a x * ph 2 x_1 z * ph 2 y_1 y * ph 2 x_2 w) = ∑ x_1 ∈ range (nO 2), ∑ x_2 ∈ range (nO 2), ∑ x_3 ∈ range (nO 2), -(c0 a x_1 x_2 x_3 * (ph 2 a x * ph 2 x_1 y * ph 2 x_2 z * ph 2 x_3 w)) -/ exact sc fun b B => sc fun c C => sc fun d D => by rw [(f24 a A b B c C d D).2.1]; /-> b : ℕ;  B : b < nO 2;  c : ℕ;  C : c < nO 2;  d : ℕ;  D : d < nO 2  ⊢ -c0 a b c d * (ph 2 a x * ph 2 c z * ph 2 b y * ph 2 d w) = -(c0 a b c d * (ph 2 a x * ph 2 b y * ph 2 c z * ph 2 d w)) -/ ring
  --> x y z w : X
  --> ⊢ ∑ x_1 ∈ range (nO 2), ∑ x_2 ∈ range (nO 2), ∑ x_3 ∈ range (nO 2), ∑ x_4 ∈ range (nO 2), c0 x_1 x_2 x_3 x_4 * (ph 2 x_1 x * ph 2 x_2 y * ph 2 x_3 w * ph 2 x_4 z) = ∑ x_1 ∈ range (nO 2), ∑ x_2 ∈ range (nO 2), ∑ x_3 ∈ range (nO 2), ∑ x_4 ∈ range (nO 2), -(c0 x_1 x_2 x_3 x_4 * (ph 2 x_1 x * ph 2 x_2 y * ph 2 x_3 z * ph 2 x_4 w))
  · refine sc fun a A => sc fun b B => ?_; rw [sum_comm]; /-> a : ℕ;  A : a < nO 2;  b : ℕ;  B : b < nO 2  ⊢ ∑ y_1 ∈ range (nO 2), ∑ x_1 ∈ range (nO 2), c0 a b x_1 y_1 * (ph 2 a x * ph 2 b y * ph 2 x_1 w * ph 2 y_1 z) = ∑ x_1 ∈ range (nO 2), ∑ x_2 ∈ range (nO 2), -(c0 a b x_1 x_2 * (ph 2 a x * ph 2 b y * ph 2 x_1 z * ph 2 x_2 w)) -/ exact sc fun c C => sc fun d D => by rw [(f24 a A b B c C d D).2.2.1]; /-> c : ℕ;  C : c < nO 2;  d : ℕ;  D : d < nO 2  ⊢ -c0 a b c d * (ph 2 a x * ph 2 b y * ph 2 d w * ph 2 c z) = -(c0 a b c d * (ph 2 a x * ph 2 b y * ph 2 c z * ph 2 d w)) -/ ring
  --> x y z w : X
  --> ⊢ ∑ x_1 ∈ range (nO 2), ∑ x_2 ∈ range (nO 2), ∑ x_3 ∈ range (nO 2), ∑ x_4 ∈ range (nO 2), c0 x_1 x_2 x_3 x_4 * (ph 2 x_1 (rf 3 x) * ph 2 x_2 (rf 3 y) * ph 2 x_3 (rf 3 z) * ph 2 x_4 (rf 3 w)) = ∑ x_1 ∈ range (nO 2), ∑ x_2 ∈ range (nO 2), ∑ x_3 ∈ range (nO 2), ∑ x_4 ∈ range (nO 2), -(c0 x_1 x_2 x_3 x_4 * (ph 2 x_1 x * ph 2 x_2 y * ph 2 x_3 z * ph 2 x_4 w))
  · refine sc fun a A => sc fun b B => sc fun c C => sc fun d D => ?_
    --> a : ℕ;  A : a < nO 2;  b : ℕ;  B : b < nO 2;  c : ℕ;  C : c < nO 2;  d : ℕ;  D : d < nO 2
    --> ⊢ c0 a b c d * (ph 2 a (rf 3 x) * ph 2 b (rf 3 y) * ph 2 c (rf 3 z) * ph 2 d (rf 3 w)) = -(c0 a b c d * (ph 2 a x * ph 2 b y * ph 2 c z * ph 2 d w))
    rcases (f24 a A b B c C d D).2.2.2 with e|e; swap; /-> e : c0 a b c d = 0 -/ simp [e]
    --> e : xr (ul a b) (ul c d) = 1
    have G : 3<4 := by simp
    have t : sg (xr (ul a b) (ul c d)) 3= -1 := by simp [e,sg]
    unfold ul at t; rw [sgx (xr4 ..) (xr4 ..) G,sgx (lb4 t3 A) (lb4 t3 B) G,sgx (lb4 t3 C) (lb4 t3 D) G] at t
    --> t : sg (lb 2 a) 3 * sg (lb 2 b) 3 * (sg (lb 2 c) 3 * sg (lb 2 d) 3) = -1
    rw [phg t3 A G,phg t3 B G,phg t3 C G,phg t3 D G,←neg_one_mul,←t]; /-> ⊢ c0 a b c d * (sg (lb 2 a) 3 * ph 2 a x * (sg (lb 2 b) 3 * ph 2 b y) * (sg (lb 2 c) 3 * ph 2 c z) * (sg (lb 2 d) 3 * ph 2 d w)) = sg (lb 2 a) 3 * sg (lb 2 b) 3 * (sg (lb 2 c) 3 * sg (lb 2 d) 3) * … -/ ring
lemma tmi {w : X×X → ℝ} {v} (i j : I4) (h : HI w v) : HI (fun p : Y4 => w (p.1,p.2.1)*(ph 2 i.2.2.1 p.2.2.1*ph 2 j.2.2.1 p.2.2.1*(ph 2 i.2.2.2 p.2.2.2*ph 2 j.2.2.2 p.2.2.2))) (v*(Sm 2 i.2.2.1 j.2.2.1*Sm 2 i.2.2.2 j.2.2.2)) := by
  have s (a b) := ((phH t3 a).l.hi (phH t3 b).l).cg (fun _ => rfl) (Sme t3 a b)
  --> s : ∀ (a b : ℕ), HI (fun x => ph 2 a x * ph 2 b x) (Sm 2 a b)
  have k := h.pd ((s i.2.2.1 j.2.2.1).pd (s i.2.2.2 j.2.2.2))
  --> k : HI (fun p => w p.1 * (ph 2 i.2.2.1 p.2.1 * ph 2 j.2.2.1 p.2.1 * (ph 2 i.2.2.2 p.2.2 * ph 2 j.2.2.2 p.2.2))) (v * (Sm 2 i.2.2.1 j.2.2.1 * Sm 2 i.2.2.2 j.2.2.2))
  have m : MeasurePreserving (MeasurableEquiv.prodAssoc : (X×X)×(X×X) ≃ᵐ Y4) := volume_preserving_prodAssoc
  exact ⟨m.symm.integrable_comp_of_integrable k.1,(m.symm.integral_comp' _).trans k.2⟩
def cc (i j : I4) := c0 i.1 i.2.1 i.2.2.1 i.2.2.2*c0 j.1 j.2.1 j.2.2.1 j.2.2.2
lemma twl {f} (h : ∀ a, L2 (f a)) : Integrable fun p => tw f p^2 :=
  ((HI.sum (s:=D4) fun i _ => HI.sum (s:=D4) fun j _ => (tmi i j (((h i.1).hi (h j.1)).pd ((phH t3 i.2.1).l.hi (phH t3 j.2.1).l))).mul (cc i j)).cg (fun p => by rw [sq,tw,sum_mul_sum]; exact sum_congr rfl fun _ _ => sum_congr rfl fun _ _ => by simp only [tm,cc]; ring) rfl).1
lemma twd (k p) : Dk (tw (ph 2)) k p=tw (pd 2 · k) p := by
  obtain ⟨x,y⟩ := p
  --> x : X;  y : X × X × X  ⊢ Dk (tw (ph 2)) k (x, y) = tw (fun x => pd 2 x k) (x, y)
  obtain ⟨c,e⟩ : ∃ c, ∀ f x, tw f (x,y)=lin (nO 2) c f x := ⟨fun a => ∑ j ∈ range (nO 2) ×ˢ range (nO 2) ×ˢ range (nO 2), tm (fun _ _ => 1) (a,j) (0,y),fun f x => by
    --> f : ℕ → X → ℝ
    --> ⊢ tw f (x, y) = lin (nO 2) (fun a => ∑ j ∈ range (nO 2) ×ˢ range (nO 2) ×ˢ range (nO 2), tm (fun x x_1 => 1) (a, j) (0, y)) f x
    rw [tw,D4,sum_product]; refine sc fun a _ => ?_; simp only [sum_mul,tm]; /-> a : ℕ;  x✝ : a < nO 2  ⊢ ∑ y_1 ∈ …, c0 a y_1.1 y_1.2.1 y_1.2.2 * (f a x * ph 2 y_1.1 y.1 * ph 2 y_1.2.1 y.2.1 * ph 2 y_1.2.2 y.2.2) = ∑ i ∈ range (nO 2) ×ˢ range (nO 2) ×ˢ range (nO 2), c0 a i.1 i.2.1 i.2.2 * (1 * ph 2 i.1 y.1 * ph 2 i.2.1 y.2.1 * ph 2 i.2.2 y.2.2) * f a x -/ exact sum_congr rfl fun _ _ => by ring⟩
  rw [←(Dkd tws.d k y).eq x]; simp only [e]; /-> ⊢ (fderiv ℝ (fun x => lin (nO 2) c (ph 2) x) x) (Pi.single k 1) = lin (nO 2) c (fun x => pd 2 x k) x -/ exact ((H1.lin c fun a _ => phH t3 a).d k).eq x
lemma twe : ∃ v<0, HI (fun p => den (tw (ph 2)) p-EU*tw (ph 2) p^2) v := by
  have s (a b) := ((phH t3 a).l.hi (phH t3 b).l).cg (fun _ => rfl) (Sme t3 a b)
  --> s : ∀ (a b : ℕ), HI (fun x => ph 2 a x * ph 2 b x) (Sm 2 a b)
  have k {a b c d} (A : a< nO 2) (B : b< nO 2) (C : c< nO 2) (D : d< nO 2) : HI (fun z : X×X => (2*∑ k, pd 2 a k z.1*pd 2 c k z.1-4*(ph 2 a z.1*ph 2 c z.1*Vc z.1)-EU*(ph 2 a z.1*ph 2 c z.1))*(ph 2 b z.2*ph 2 d z.2)+6*jf a c b d z) (if ul a c=ul b d then KU a b c d else 0) := by
    have j : HI (jf a c b d) (if ul a c=ul b d then (if qx b d≤ qx a c then E4 (qx a c) (qx b d) else E4 (qx b d) (qx a c)) else 0) := by
      by_cases h : qx b d≤ qx a c
      --> h : qx b d ≤ qx a c
      · rw [if_pos h]; /-> ⊢ HI (jf a c b d) (if ul a c = ul b d then E4 (qx a c) (qx b d) else 0) -/ exact jfe A C B D h
      --> h : ¬qx b d ≤ qx a c
      · rw [if_neg h]; have t := jfe B D A C (by omega)
        --> t : HI (jf b d a c) (if ul b d = ul a c then E4 (qx b d) (qx a c) else 0)
        --> ⊢ HI (jf a c b d) (if ul a c = ul b d then E4 (qx b d) (qx a c) else 0)
        exact (HI.swp t).cg (jfs _ _ _ _) (if_congr eq_comm rfl rfl)
    refine ((((hui A C).sub ((s a c).mul EU)).pd (s b d)).add (j.mul 6)).cg (fun _ => rfl) ?_
    --> ⊢ ((hu a c - EU * Sm 2 a c) * Sm 2 b d + 6 * if ul a c = ul b d then if qx b d ≤ qx a c then E4 (qx a c) (qx b d) else E4 (qx b d) (qx a c) else 0) = if ul a c = ul b d then KU a b c d else 0
    by_cases h : ul a c=ul b d
    --> h : ul a c = ul b d
    · simp only [if_pos h,KU]
    --> h : ¬ul a c = ul b d
    · simp only [if_neg h]; by_cases e : ul a c=0
      --> e : ul a c = 0  ⊢ (hu a c - EU * Sm 2 a c) * Sm 2 b d + 6 * 0 = 0
      · simp [xr0 B D (by omega)]
      --> e : ¬ul a c = 0  ⊢ (hu a c - EU * Sm 2 a c) * Sm 2 b d + 6 * 0 = 0
      · simp [xr0 A C e,hu,e]
  have m {i} (I : i ∈ D4) : i.1< nO 2 ∧ i.2.1< nO 2 := by simp [D4] at I; /-> I : i.1 < nO 2 ∧ i.2.1 < nO 2 ∧ i.2.2.1 < nO 2 ∧ i.2.2.2 < nO 2 -/ tauto
  refine ⟨_,mul_neg_of_pos_of_neg two_pos f25,(HI.sum (s:=D4) fun i I => HI.sum (s:=D4) fun j J => (tmi i j (k (m I).1 (m I).2 (m J).1 (m J).2)).mul (cc i j)).cg (fun p => ?_) ?_⟩
  --> p : Y4  ⊢ (long)
  · simp only [den,twd,Fin.sum_univ_three,sq,tw,sum_mul_sum]; simp only [sum_mul,←sum_add_distrib,mul_sum,←sum_sub_distrib]
    exact sum_congr rfl fun _ _ => sum_congr rfl fun _ _ => by simp only [tm,cc,jf]; /-> x✝³ : I4;  x✝² : x✝³ ∈ D4;  x✝¹ : I4;  x✝ : x✝¹ ∈ D4  ⊢ (long) -/ ring
  --> ⊢ ∑ i ∈ D4, ∑ i_1 ∈ D4, cc i i_1 * ((if ul i.1 i_1.1 = ul i.2.1 i_1.2.1 then KU i.1 i.2.1 i_1.1 i_1.2.1 else 0) * (Sm 2 i.2.2.1 i_1.2.2.1 * Sm 2 i.2.2.2 i_1.2.2.2)) = 2 * ∑ a ∈ range (nO 2), ∑ b ∈ range (nO 2), ∑ c ∈ range (nO 2), ∑ d ∈ range c, if xr (ul a b) (ul c d) = 1 then c0 a b c d * ∑ e ∈ range (nO 2), ∑ f ∈ range (nO 2), if ul a e = ul b f then KU a b e f * c2 c d e f else 0 else 0
  simp only [D4,sum_product,cc]; rw [mul_sum]; refine sc fun a A => ?_; rw [mul_sum]; refine sc fun b B => ?_
  --> a : ℕ;  A : a < nO 2;  b : ℕ;  B : b < nO 2
  --> ⊢ ∑ x ∈ range (nO 2), ∑ x_1 ∈ range (nO 2), ∑ x_2 ∈ range (nO 2), ∑ x_3 ∈ range (nO 2), ∑ x_4 ∈ range (nO 2), ∑ x_5 ∈ range (nO 2), c0 a b x x_1 * c0 x_2 x_3 x_4 x_5 * ((if ul a x_2 = ul b x_3 then KU a b x_2 x_3 else 0) * (Sm 2 x x_4 * Sm 2 x_1 x_5)) = 2 * …
  rw [tri,mul_sum]
  · refine sc fun c C => ?_
    --> c : ℕ;  C : c < nO 2
    --> ⊢ 2 * ∑ s ∈ range c, ∑ x ∈ range (nO 2), ∑ x_1 ∈ range (nO 2), ∑ x_2 ∈ range (nO 2), ∑ x_3 ∈ range (nO 2), c0 a b c s * c0 x x_1 x_2 x_3 * ((if ul a x = ul b x_1 then KU a b x x_1 else 0) * (Sm 2 c x_2 * Sm 2 s x_3)) + ∑ x ∈ range (nO 2), ∑ x_1 ∈ range (nO 2), ∑ x_2 ∈ range (nO 2), ∑ x_3 ∈ range (nO 2), c0 a b c c * c0 x x_1 x_2 x_3 * ((if ul a x = ul b x_1 then KU a b x x_1 else 0) * (Sm 2 c x_2 * Sm 2 c x_3)) = 2 * …
    simp only [self_eq_neg.1 (f24 a A b B c C c C).2.2.1,zero_mul,sum_const_zero,add_zero]; congr 1; refine sc fun d D => ?_
    --> d : ℕ;  D : d < c
    --> ⊢ ∑ x ∈ range (nO 2), ∑ x_1 ∈ range (nO 2), ∑ x_2 ∈ range (nO 2), ∑ x_3 ∈ range (nO 2), c0 a b c d * c0 x x_1 x_2 x_3 * (… * (Sm 2 c x_2 * Sm 2 d x_3)) = …
    split_ifs with h
    --> h : xr (ul a b) (ul c d) = 1
    --> ⊢ ∑ x ∈ range (nO 2), ∑ x_1 ∈ range (nO 2), ∑ x_2 ∈ range (nO 2), ∑ x_3 ∈ range (nO 2), c0 a b c d * c0 x x_1 x_2 x_3 * ((if ul a x = ul b x_1 then KU a b x x_1 else 0) * (Sm 2 c x_2 * Sm 2 d x_3)) = c0 a b c d * ∑ e ∈ range (nO 2), ∑ f ∈ range (nO 2), if ul a e = ul b f then KU a b e f * c2 c d e f else 0
    · rw [mul_sum]; refine sc fun e _ => ?_; rw [mul_sum]; refine sc fun f _ => ?_
      --> e : ℕ;  x✝¹ : e < nO 2;  f : ℕ;  x✝ : f < nO 2
      --> ⊢ ∑ x ∈ range (nO 2), ∑ x_1 ∈ range (nO 2), c0 a b c d * c0 e f x x_1 * ((if ul a e = ul b f then KU a b e f else 0) * (Sm 2 c x * Sm 2 d x_1)) = c0 a b c d * …
      split_ifs; swap; /-> h✝ : ¬ul a e = ul b f  ⊢ ∑ x ∈ range (nO 2), ∑ x_1 ∈ range (nO 2), c0 a b c d * c0 e f x x_1 * (0 * (Sm 2 c x * Sm 2 d x_1)) = c0 a b c d * 0 -/ simp
      --> h✝ : ul a e = ul b f
      --> ⊢ ∑ x ∈ range (nO 2), ∑ x_1 ∈ range (nO 2), c0 a b c d * c0 e f x x_1 * (KU a b e f * (Sm 2 c x * Sm 2 d x_1)) = c0 a b c d * (KU a b e f * c2 c d e f)
      simp only [c2,c1,mul_sum]; /-> ⊢ … = ∑ x ∈ range (nO 2), ∑ i ∈ range (nO 2), c0 a b c d * (KU a b e f * (Sm 2 c x * (Sm 2 d i * c0 e f x i))) -/ exact sc fun _ _ => sc fun _ _ => by ring
    --> h : ¬xr (ul a b) (ul c d) = 1
    --> ⊢ ∑ x ∈ range (nO 2), ∑ x_1 ∈ range (nO 2), ∑ x_2 ∈ range (nO 2), ∑ x_3 ∈ range (nO 2), c0 a b c d * c0 x x_1 x_2 x_3 * ((if ul a x = ul b x_1 then KU a b x x_1 else 0) * (Sm 2 c x_2 * Sm 2 d x_3)) = 0
    · simp [(f24 a A b B c C d (by omega)).2.2.2.resolve_left h]
  --> ⊢ ∀ r < nO 2, ∀ s < nO 2, ∑ x ∈ range (nO 2), ∑ x_1 ∈ range (nO 2), ∑ x_2 ∈ range (nO 2), ∑ x_3 ∈ range (nO 2), c0 a b r s * c0 x x_1 x_2 x_3 * ((if ul a x = ul b x_1 then KU a b x x_1 else 0) * (Sm 2 r x_2 * Sm 2 s x_3)) = ∑ x ∈ range (nO 2), ∑ x_1 ∈ range (nO 2), ∑ x_2 ∈ range (nO 2), ∑ x_3 ∈ range (nO 2), c0 a b s r * c0 x x_1 x_2 x_3 * ((if ul a x = ul b x_1 then KU a b x x_1 else 0) * (Sm 2 s x_2 * Sm 2 r x_3))
  · refine fun c C d D => sc fun e E => sc fun f F => ?_; rw [sum_comm]; refine sc fun g G => sc fun h H => ?_
    --> c : ℕ;  C : c < nO 2;  d : ℕ;  D : d < nO 2;  e : ℕ;  E : e < nO 2;  f : ℕ;  F : f < nO 2;  g : ℕ
    --> G : g < nO 2;  h : ℕ;  H : h < nO 2
    --> ⊢ c0 a b c d * c0 e f h g * ((if ul a e = ul b f then KU a b e f else 0) * (Sm 2 c h * Sm 2 d g)) = c0 a b d c * c0 e f g h * ((if ul a e = ul b f then KU a b e f else 0) * (Sm 2 d g * Sm 2 c h))
    rw [(f24 a A b B c C d D).2.2.1,(f24 e E f F g G h H).2.2.1]; /-> ⊢ c0 a b c d * -c0 e f g h * … = -c0 a b c d * c0 e f g h * … -/ ring

end
noncomputable section
open MeasureTheory Finset Real Filter Topology
set_option maxHeartbeats 400000
open Numerics
variable [Fact Facts]
lemma cutoff {u v} (s : St u) (a : Integrable fun p => u p^2) (b : ∀ k, Integrable fun p => Dk u k p^2) (h : HI (fun p => den u p-EU*u p^2) v) (n : v<0) : ∃ w, St w ∧ HasCompactSupport w ∧ ∫ p, den w p-EU*w p^2<0 := by
  let S (p : Y4) := d2 p.1 0+d2 p.2.1 0+d2 p.2.2.1 0+d2 p.2.2.2 0
  let c (p : Y4) := smoothTransition (1-S p)
  have cd : ContDiff ℝ (⊤:ℕ∞) c := smoothTransition.contDiff.comp (by unfold S d2; /-> ⊢ ContDiff ℝ ↑⊤ fun p => 1 - (∑ k, (p.1 k - 0 k) ^ 2 + ∑ k, (p.2.1 k - 0 k) ^ 2 + ∑ k, (p.2.2.1 k - 0 k) ^ 2 + ∑ k, (p.2.2.2 k - 0 k) ^ 2) -/ fun_prop)
  have ck : HasCompactSupport c := .intro (isCompact_closedBall 0 1) fun p P => smoothTransition.zero_of_nonpos (by
    --> p : Y4;  P : p ∉ Metric.closedBall 0 1  ⊢ 1 - S p ≤ 0
    contrapose! P
    --> P : 0 < 1 - S p  ⊢ p ∈ Metric.closedBall 0 1
    have t (x : X) (h : d2 x 0≤1) : ‖x‖≤1 := (pi_norm_le_iff_of_nonneg zero_le_one).2 fun k => by simpa using (d2k x 0 k).trans h
    simp only [mem_closedBall_zero_iff,norm_prod_le_iff]; unfold S at P
    --> P : 0 < 1 - (d2 p.1 0 + d2 p.2.1 0 + d2 p.2.2.1 0 + d2 p.2.2.2 0)
    --> ⊢ ‖p.1‖ ≤ 1 ∧ ‖p.2.1‖ ≤ 1 ∧ ‖p.2.2.1‖ ≤ 1 ∧ ‖p.2.2.2‖ ≤ 1
    refine ⟨?_,?_,?_,?_⟩ <;> apply t <;> linarith [d2n p.1 0,d2n p.2.1 0,d2n p.2.2.1 0,d2n p.2.2.2 0])
  have c0 : c 0=1 := by simp [c,S,d2]
  have c1 (p) : c p^2≤1 := pow_le_one₀ (smoothTransition.nonneg _) (smoothTransition.le_one _)
  have st (e : ℝ) : St fun p => c (e • p)*u p := by
    refine ⟨(cd.comp (by fun_prop)).mul s.d,?_,?_,?_,?_⟩ <;> intro x y z w
    --> x y z w : X  ⊢ c (e • (y, x, z, w)) * u (y, x, z, w) = -(c (e • (x, y, z, w)) * u (x, y, z, w))
    · rw [s.a]; simp only [c,S,Prod.smul_mk]; /-> ⊢ (1 - (d2 (e • y) 0 + d2 (e • x) 0 + d2 (e • z) 0 + d2 (e • w) 0)).smoothTransition * -u (x, y, z, w) = -((1 - (d2 (e • x) 0 + d2 (e • y) 0 + d2 (e • z) 0 + d2 (e • w) 0)).smoothTransition * u (x, y, z, w)) -/ ring_nf
    --> x y z w : X  ⊢ c (e • (x, z, y, w)) * u (x, z, y, w) = -(c (e • (x, y, z, w)) * u (x, y, z, w))
    · rw [s.b]; simp only [c,S,Prod.smul_mk]; /-> ⊢ (1 - (d2 (e • x) 0 + d2 (e • z) 0 + d2 (e • y) 0 + d2 (e • w) 0)).smoothTransition * -u (x, y, z, w) = -((1 - (d2 (e • x) 0 + d2 (e • y) 0 + d2 (e • z) 0 + d2 (e • w) 0)).smoothTransition * u (x, y, z, w)) -/ ring_nf
    --> x y z w : X  ⊢ c (e • (x, y, w, z)) * u (x, y, w, z) = -(c (e • (x, y, z, w)) * u (x, y, z, w))
    · rw [s.c]; simp only [c,S,Prod.smul_mk]; /-> ⊢ (1 - (d2 (e • x) 0 + d2 (e • y) 0 + d2 (e • w) 0 + d2 (e • z) 0)).smoothTransition * -u (x, y, z, w) = -((1 - (d2 (e • x) 0 + d2 (e • y) 0 + d2 (e • z) 0 + d2 (e • w) 0)).smoothTransition * u (x, y, z, w)) -/ ring_nf
    --> x y z w : X
    --> ⊢ c (e • (rf 3 x, rf 3 y, rf 3 z, rf 3 w)) * u (rf 3 x, rf 3 y, rf 3 z, rf 3 w) = -(c (e • (x, y, z, w)) * u (x, y, z, w))
    · have this (x) : d2 (e • rf 3 x) 0=d2 (e • x) 0 := sum_congr rfl fun k _ => by rcases sgc k 3 with h|h <;> simp [rf,h]
      simp only [s.g,c,S,Prod.smul_mk,this,mul_neg]
  clear_value c
  have dc {u} (h : ContDiff ℝ (⊤:ℕ∞) u) (k) : Continuous (Dk u k) := (h.continuous_fderiv (by simp)).clm_apply continuous_const
  choose C hC using fun k => (dc cd k).bounded_above_of_compact_support (ck.fderiv_apply ℝ _)
  --> C : Fin 3 → ℝ;  hC : ∀ (k : Fin 3) (x : Y4), ‖Dk c k x‖ ≤ C k
  let W (p) := den u p-EU*u p^2-2*∑ k, Dk u k p^2
  have wi : Integrable W := (h.sub ((HI.sum (s:=univ) fun k _ => HI.of (b k)).mul 2)).1
  let F (e : ℝ) (p : Y4) := c (e • p)^2*W p+2*∑ k, (c (e • p)*Dk u k p+u p*(e*Dk c k (e • p)))^2
  have k1 := dc cd; have k2 := dc s.d; have k3 := cd.continuous; have k4 := s.d.continuous
  --> k1 : ∀ (k : Fin 3), Continuous (Dk c k);  k2 : ∀ (k : Fin 3), Continuous (Dk u k);  k3 : Continuous c
  --> k4 : Continuous u
  have bi : Integrable (fun p => ‖W p‖+2*∑ k, 2*(Dk u k p^2+C k^2*u p^2)) := ((HI.of wi.norm).add ((HI.sum (s:=univ) fun k _ => ((HI.of (b k)).add ((HI.of a).mul (C k^2))).mul 2).mul 2)).1
  have T : ContinuousAt (fun e => ∫ p, F e p) 0 := by
    refine continuousAt_of_dominated (bound:=fun p => ‖W p‖+2*∑ k, 2*(Dk u k p^2+C k^2*u p^2)) (.of_forall fun e => ((Continuous.aestronglyMeasurable (by fun_prop)).mul wi.1).add (Continuous.aestronglyMeasurable (by fun_prop))) ?_
      bi (.of_forall fun p => Continuous.continuousAt (by unfold F; /-> p : Y4  ⊢ Continuous fun x => c (x • p) ^ 2 * W p + 2 * ∑ k, (c (x • p) * Dk u k p + u p * (x * Dk c k (x • p))) ^ 2 -/ fun_prop))
    --> ⊢ ∀ᶠ (x : ℝ) in 𝓝 0, ∀ᵐ (a : Y4), ‖F x a‖ ≤ ‖W a‖ + 2 * ∑ k, 2 * (Dk u k a ^ 2 + C k ^ 2 * u a ^ 2)
    filter_upwards [Metric.closedBall_mem_nhds (0:ℝ) one_pos] with e E
    --> e : ℝ;  E : e ∈ Metric.closedBall 0 1
    --> ⊢ ∀ᵐ (a : Y4), ‖F e a‖ ≤ ‖W a‖ + 2 * ∑ k, 2 * (Dk u k a ^ 2 + C k ^ 2 * u a ^ 2)
    have E : e^2≤1 := by simpa using E
    refine .of_forall fun p => norm_add_le_of_le ?_ ?_
    --> p : Y4  ⊢ ‖c (e • p) ^ 2 * W p‖ ≤ ‖W p‖
    · rw [norm_mul,norm_of_nonneg (sq_nonneg _)]; /-> ⊢ c (e • p) ^ 2 * ‖W p‖ ≤ ‖W p‖ -/ exact mul_le_of_le_one_left (norm_nonneg _) (c1 _)
    --> p : Y4
    --> ⊢ ‖2 * ∑ k, (c (e • p) * Dk u k p + u p * (e * Dk c k (e • p))) ^ 2‖ ≤ 2 * ∑ k, 2 * (Dk u k p ^ 2 + C k ^ 2 * u p ^ 2)
    · rw [norm_of_nonneg (by positivity)]; refine mul_le_mul_of_nonneg_left (sum_le_sum fun k _ => add_sq_le.trans ?_) zero_le_two
      --> k : Fin 3;  x✝ : k ∈ univ
      --> ⊢ 2 * ((c (e • p) * Dk u k p) ^ 2 + (u p * (e * Dk c k (e • p))) ^ 2) ≤ 2 * (Dk u k p ^ 2 + C k ^ 2 * u p ^ 2)
      have x := mul_le_of_le_one_left (sq_nonneg (Dk u k p)) (c1 (e • p))
      --> x : c (e • p) ^ 2 * Dk u k p ^ 2 ≤ Dk u k p ^ 2
      have y := mul_le_mul_of_nonneg_right ((mul_le_of_le_one_left (sq_nonneg _) E).trans (sq_le_sq.2 ((hC k (e • p)).trans (le_abs_self _)))) (sq_nonneg (u p))
      --> y : e ^ 2 * Dk c k (e • p) ^ 2 * u p ^ 2 ≤ C k ^ 2 * u p ^ 2
      linarith
  have z : ∫ p, F 0 p<0 := by simpa [F,c0,W,h.2] using n
  obtain ⟨e,E,N⟩ := (((T.eventually (gt_mem_nhds z)).filter_mono (nhdsWithin_le_nhds (s:={0}ᶜ))).and self_mem_nhdsWithin).exists
  --> e : ℝ;  E : ∫ (p : Y4), F e p < 0;  N : e ∉ {0}
  refine ⟨_,st e,(ck.comp_smul N).mul_right,lt_of_eq_of_lt ?_ E⟩
  --> ⊢ ∫ (p : Y4), den (fun p => c (e • p) * u p) p - EU * (c (e • p) * u p) ^ 2 = ∫ (p : Y4), F e p
  congr 1; ext p
  --> p : Y4  ⊢ den (fun p => c (e • p) * u p) p - EU * (c (e • p) * u p) ^ 2 = F e p
  have this (k) : Dk (fun p => c (e • p)*u p) k p=c (e • p)*Dk u k p+u p*(e*Dk c k (e • p)) := by
    have q : HasFDerivAt (fun p => c (e • p)*u p) _ p := ((cd.differentiable (by simp) (e • p)).hasFDerivAt.comp p ((hasFDerivAt_id (𝕜:=ℝ) p).const_smul e)).mul (s.d.differentiable (by simp) p).hasFDerivAt
    --> q : HasFDerivAt (fun p => c (e • p) * u p) ((c ∘ HSMul.hSMul e) p • fderiv ℝ u p + u p • fderiv ℝ c (e • p) ∘SL (e • ContinuousLinearMap.id ℝ Y4)) p
    simp [Dk,q.fderiv]
  simp only [den,this,F,W]; /-> ⊢ 2 * ∑ x, (c (e • p) * Dk u x p + u p * (e * Dk c x (e • p))) ^ 2 - 4 * Vc p.1 * (c (e • p) * u p) ^ 2 + 6 * ((c (e • p) * u p) ^ 2 * cl p.1 p.2.1) - EU * (c (e • p) * u p) ^ 2 = c (e • p) ^ 2 * (2 * ∑ k, Dk u k p ^ 2 - 4 * Vc p.1 * u p ^ 2 + 6 * (u p ^ 2 * cl p.1 p.2.1) - EU * u p ^ 2 - 2 * ∑ k, Dk u k p ^ 2) + 2 * ∑ k, (c (e • p) * Dk u k p + u p * (e * Dk c k (e • p))) ^ 2 -/ ring

end
theorem main : Facts → Claim (-1.350920) ∧ ¬Claim (-1.339575) := by
  intro h
  --> h : Facts
  haveI : Fact Facts := ⟨h⟩
  obtain ⟨v,n,e⟩ := twe
  --> v : ℝ;  n : v < 0;  e : HI (fun p => den (tw (ph 2)) p - Numerics.EU * tw (ph 2) p ^ 2) v
  obtain ⟨w,s,k,l⟩ := cutoff tws (twl fun a => (phH t3 a).l) (fun k => by simp only [twd]; exact twl fun a => (phH t3 a).m k) e n
  --> w : Y4 → ℝ;  s : St w;  k : HasCompactSupport w;  l : ∫ (p : Y4), den w p - Numerics.EU * w p ^ 2 < 0
  obtain ⟨ψ,a,b⟩ := upE s k l
  --> ψ : (Fin 4 → Space) → ℝ;  a : states.IsState ψ;  b : states.energy ψ < Numerics.EU + Numerics.EN
  have B : 6*Numerics.ee-4*(0.618+Numerics.de)+Numerics.EN ∈ lowerBounds (states.energy '' {ψ | states.IsState ψ}) := by
    rintro _ ⟨p,P,rfl⟩; /-> p : (Fin 4 → Space) → ℝ;  P : p ∈ {ψ | states.IsState ψ}  ⊢ 6 * Numerics.ee - 4 * (0.618 + Numerics.de) + Numerics.EN ≤ states.energy p -/ exact lowE p P
  exact ⟨f26.1.trans (le_csInf ⟨_,ψ,a,rfl⟩ B),not_le.2 (((csInf_le ⟨_,B⟩ ⟨ψ,a,rfl⟩).trans_lt b).trans f26.2)⟩
```
